# Three negative kaons and one neon-20 nucleus: energy: bounds proved in Lean

## Problem

I want rigorous lower and upper bounds on the ground-state energy of three negative kaons and one neon-20 nucleus, in hartree. The Hamiltonian is the nonrelativistic Coulomb one for point charges, with no other interaction. All the particles move, and the Lean file below gives their masses in electron masses. Each negative kaon is a boson of spin 0.

## Result

The exact value is between -124228.9641501044 and -124228.9632595394. The bounds differ by 7.2e-9 of the size of the lower one.

## The claim in Lean 4

```lean
import Mathlib

open MeasureTheory

abbrev Space := EuclideanSpace ℝ (Fin 3)

/-- `N` quantum particles: their masses, their potential energy, and a condition on their wave function. -/
structure Particles (N : ℕ) where
  mass : Fin N → ℝ
  potential : (Fin N → Space) → ℝ
  Allowed : ((Fin N → Space) → ℝ) → Prop

def Particles.IsState {N : ℕ} (S : Particles N) (ψ : (Fin N → Space) → ℝ) : Prop :=
  ContDiff ℝ (⊤ : ℕ∞) ψ ∧ HasCompactSupport ψ ∧ S.Allowed ψ ∧ ∫ x, ψ x ^ 2 = 1

noncomputable def kinetic {N : ℕ} (mass : Fin N → ℝ) (ψ : (Fin N → Space) → ℝ)
    (x : Fin N → Space) : ℝ :=
  ∑ i, ∑ k, fderiv ℝ ψ x (Pi.single i (EuclideanSpace.single k 1)) ^ 2 / (2 * mass i)

noncomputable def Particles.energy {N : ℕ} (S : Particles N) (ψ : (Fin N → Space) → ℝ) : ℝ :=
  ∫ x, (kinetic S.mass ψ x + S.potential x * ψ x ^ 2)

noncomputable def Particles.groundEnergy {N : ℕ} (S : Particles N) : ℝ :=
  sInf (S.energy '' {ψ | S.IsState ψ})

/-- The Pauli principle for electrons, of which the first `up` have spin up and the rest spin down. -/
def Pauli {N : ℕ} (up : ℕ) (ψ : (Fin N → Space) → ℝ) : Prop :=
  ∀ i j : Fin N, i ≠ j → (i.val < up ↔ j.val < up) → ∀ x, ψ (x ∘ Equiv.swap i j) = -ψ x

/-- The Coulomb energy of electrons at `x`, among nuclei given as (charge, position). -/
noncomputable def coulomb {N : ℕ} (nuclei : List (ℝ × Space)) (x : Fin N → Space) : ℝ :=
  ∑ i, ((∑ j ∈ Finset.Iio i, 1 / ‖x i - x j‖) - (nuclei.map fun n => n.1 / ‖x i - n.2‖).sum)

/-- The Coulomb repulsion of the nuclei, with each pair counted once. -/
noncomputable def nuclearRepulsion : List (ℝ × Space) → ℝ
  | [] => 0
  | n :: rest => (rest.map fun m => n.1 * m.1 / ‖n.2 - m.2‖).sum + nuclearRepulsion rest

/-- `N` electrons, `up` of them with spin up, among fixed nuclei. -/
noncomputable def molecule (N up : ℕ) (nuclei : List (ℝ × Space)) : Particles N where
  mass _ := 1
  potential x := coulomb nuclei x + nuclearRepulsion nuclei
  Allowed := Pauli up

/-- The same particles, with a further condition on their wave function. -/
def Particles.restrict {N : ℕ} (S : Particles N) (P : ((Fin N → Space) → ℝ) → Prop) : Particles N :=
  { S with Allowed := fun ψ => S.Allowed ψ ∧ P ψ }

/-- The same particles, with `V` added to their potential energy. -/
def Particles.perturb {N : ℕ} (S : Particles N) (V : (Fin N → Space) → ℝ) : Particles N :=
  { S with potential := fun x => S.potential x + V x }

/-- The energy levels, by the min-max principle. They are counted from 0, with multiplicity. -/
noncomputable def Particles.level {N : ℕ} (S : Particles N) (k : ℕ) : ℝ :=
  sInf {E | ∃ ψ : Fin (k + 1) → (Fin N → Space) → ℝ, ∀ c : Fin (k + 1) → ℝ, ∑ a, c a ^ 2 = 1 →
    S.IsState (∑ a, c a • ψ a) ∧ S.energy (∑ a, c a • ψ a) ≤ E}

noncomputable def mean {N : ℕ} (f ψ : (Fin N → Space) → ℝ) : ℝ :=
  ∫ x, f x * ψ x ^ 2

/-- The value of `A` in the ground state, or its least value if there are several: the lower limit of
`A ψ` as the energy of `ψ` tends to the lowest. -/
noncomputable def Particles.groundValue {N : ℕ} (S : Particles N) (A : ((Fin N → Space) → ℝ) → ℝ) : ℝ :=
  sSup {a | ∃ ε > 0, ∀ ψ, S.IsState ψ → S.energy ψ ≤ S.groundEnergy + ε → a ≤ A ψ}

/-- Moving point charges, among any fixed nuclei. Particles with the same label are identical and have
the same spin projection. They are bosons if that label is in `bosons`, and otherwise fermions. -/
noncomputable def moving (N : ℕ) (mass charge : Fin N → ℝ) (label : Fin N → ℕ) (bosons : List ℕ)
    (fixed : List (ℝ × Space)) : Particles N where
  mass := mass
  potential x := (∑ i, ((∑ j ∈ Finset.Iio i, charge i * charge j / ‖x i - x j‖) +
    (fixed.map fun n => charge i * n.1 / ‖x i - n.2‖).sum)) + nuclearRepulsion fixed
  Allowed ψ := ∀ i j, i ≠ j → label i = label j →
    ∀ x, ψ (x ∘ Equiv.swap i j) = if label i ∈ bosons then ψ x else -ψ x

noncomputable def particles : Particles 4 :=
  moving 4
    (mass := ![966.1, 966.1, 966.1, 36434])
    (charge := ![-1, -1, -1, 10])
    (label := ![0, 0, 0, 1])
    (bosons := [0]) (fixed := [])

noncomputable def quantity : ℝ :=
  particles.groundEnergy

def Claim (bound : ℝ) : Prop :=
  bound ≤ quantity
```

## Numerical facts

These assertions were checked in ball arithmetic. The proof assumes them, as the proposition `Facts` about exact real numbers, with their definitions in the namespace `Numerics`. A body of `...` stands for an array in the certificate.

```python
bits=192
def size() -> Nat: ...
def w(i:Nat,k:Nat) -> Real: ...
def a(i:Nat,k:Nat) -> Real:
    return w(i,0)+w(i,3)+w(i,4) if k==0 else w(i,1)+w(i,3)+w(i,5) if k==1 else w(i,2)+w(i,4)+w(i,5) if k==2 else -w(i,k)
def co(i:Nat) -> Real: ...
n=size()
ka=966.1/36434
kk=2/sqrt(pi)
def asn(d:Real,y:Real) -> Real:
    return y if d==0 else arcsin(d*y)/d
@table(n,6,6)
def b(i:Nat,s:Nat,k:Nat) -> Real:
    return a(i,((0 if k==0 else 1 if k==1 else 2 if k==2 else 3 if k==3 else 4 if k==4 else 5) if s==0 else (0 if k==0 else 2 if k==1 else 1 if k==2 else 4 if k==3 else 3 if k==4 else 5) if s==1 else (1 if k==0 else 0 if k==1 else 2 if k==2 else 3 if k==3 else 5 if k==4 else 4) if s==2 else (1 if k==0 else 2 if k==1 else 0 if k==2 else 5 if k==3 else 3 if k==4 else 4) if s==3 else (2 if k==0 else 0 if k==1 else 1 if k==2 else 4 if k==3 else 5 if k==4 else 3) if s==4 else (2 if k==0 else 1 if k==1 else 0 if k==2 else 5 if k==3 else 4 if k==4 else 3)))
@table(n,6,6)
def c(i:Nat,s:Nat,k:Nat) -> Real:
    return ((2*(b(i,s,0)*b(i,s,0)+b(i,s,3)*b(i,s,3)+b(i,s,4)*b(i,s,4)+ka*(b(i,s,0)+b(i,s,3)+b(i,s,4))*(b(i,s,0)+b(i,s,3)+b(i,s,4)))) if k==0 else (2*(b(i,s,3)*b(i,s,3)+b(i,s,1)*b(i,s,1)+b(i,s,5)*b(i,s,5)+ka*(b(i,s,3)+b(i,s,1)+b(i,s,5))*(b(i,s,3)+b(i,s,1)+b(i,s,5)))) if k==1 else (2*(b(i,s,4)*b(i,s,4)+b(i,s,5)*b(i,s,5)+b(i,s,2)*b(i,s,2)+ka*(b(i,s,4)+b(i,s,5)+b(i,s,2))*(b(i,s,4)+b(i,s,5)+b(i,s,2)))) if k==2 else (2*(b(i,s,0)*b(i,s,3)+b(i,s,3)*b(i,s,1)+b(i,s,4)*b(i,s,5)+ka*(b(i,s,0)+b(i,s,3)+b(i,s,4))*(b(i,s,3)+b(i,s,1)+b(i,s,5)))) if k==3 else (2*(b(i,s,0)*b(i,s,4)+b(i,s,3)*b(i,s,5)+b(i,s,4)*b(i,s,2)+ka*(b(i,s,0)+b(i,s,3)+b(i,s,4))*(b(i,s,4)+b(i,s,5)+b(i,s,2)))) if k==4 else (2*(b(i,s,3)*b(i,s,4)+b(i,s,1)*b(i,s,5)+b(i,s,5)*b(i,s,2)+ka*(b(i,s,3)+b(i,s,1)+b(i,s,5))*(b(i,s,4)+b(i,s,5)+b(i,s,2)))))
@table(n,6)
def t(i:Nat,s:Nat) -> Real:
    return (3*(b(i,s,0)+b(i,s,1)+b(i,s,2)+ka*((b(i,s,0)+b(i,s,3)+b(i,s,4))+(b(i,s,3)+b(i,s,1)+b(i,s,5))+(b(i,s,4)+b(i,s,5)+b(i,s,2)))))
assert all(0<b(i,s,2) and 0<(b(i,s,1)*b(i,s,2)-b(i,s,5)*b(i,s,5)) and 0<(b(i,s,0)*(b(i,s,1)*b(i,s,2)-b(i,s,5)*b(i,s,5))+b(i,s,3)*(b(i,s,4)*b(i,s,5)-b(i,s,3)*b(i,s,2))+b(i,s,4)*(b(i,s,3)*b(i,s,5)-b(i,s,4)*b(i,s,1))) for i in range(n) for s in range(6))
def k0(i:Nat,j:Nat,s:Nat) -> Real:
    x1=b(i,0,0)+b(j,s,0)
    x2=b(i,0,1)+b(j,s,1)
    x3=b(i,0,2)+b(j,s,2)
    x4=b(i,0,3)+b(j,s,3)
    x5=b(i,0,4)+b(j,s,4)
    x6=b(i,0,5)+b(j,s,5)
    x7=(x1*(x2*x3-x6*x6)+x4*(x5*x6-x4*x3)+x5*(x4*x6-x5*x2))
    return (1)/(x7*sqrt(x7))
s0=sum(co(i)*co(j)*(1 if j==i else 2)*sum(k0(i,j,s) for s in range(6)) for i in range(n) for j in range(i+1))
def k1(i:Nat,j:Nat,s:Nat) -> Real:
    x8=b(i,0,0)+b(j,s,0)
    x9=b(i,0,1)+b(j,s,1)
    x10=b(i,0,2)+b(j,s,2)
    x11=b(i,0,3)+b(j,s,3)
    x12=b(i,0,4)+b(j,s,4)
    x13=b(i,0,5)+b(j,s,5)
    x14=(x9*x10-x13*x13)
    x15=(x8*x10-x12*x12)
    x16=(x8*x9-x11*x11)
    x17=(x12*x13-x11*x10)
    x18=(x11*x13-x12*x9)
    x19=(x11*x12-x13*x8)
    x20=(x8*x14+x11*x17+x12*x18)
    x21=x14
    x22=x15
    x23=x16
    x24=((x14-x17)-(x17-x15))
    x25=((x14-x18)-(x18-x16))
    x26=((x15-x19)-(x19-x16))
    x27=1/sqrt(x21)
    x28=1/sqrt(x22)
    x29=1/sqrt(x23)
    x30=1/sqrt(x24)
    x31=1/sqrt(x25)
    x32=1/sqrt(x26)
    x33=kk*sqrt(x20)
    x34=(x14*c(i,0,0)+x15*c(i,0,1)+x16*c(i,0,2)+2*(x17*c(i,0,3)+x18*c(i,0,4)+x19*c(i,0,5)))/x20
    x35=(x14*c(j,s,0)+x15*c(j,s,1)+x16*c(j,s,2)+2*(x17*c(j,s,3)+x18*c(j,s,4)+x19*c(j,s,5)))/x20
    return (t(i,0)+t(j,s)-3/2*(x34+x35)+2*x33*((x30+x31+x32)/10-(x27+x28+x29)))/(x20*sqrt(x20))
s1=sum(co(i)*co(j)*(1 if j==i else 2)*sum(k1(i,j,s) for s in range(6)) for i in range(n) for j in range(i+1))
def k2(i:Nat,j:Nat,s:Nat) -> Real:
    x36=b(i,0,0)+b(j,s,0)
    x37=b(i,0,1)+b(j,s,1)
    x38=b(i,0,2)+b(j,s,2)
    x39=b(i,0,3)+b(j,s,3)
    x40=b(i,0,4)+b(j,s,4)
    x41=b(i,0,5)+b(j,s,5)
    x42=(x37*x38-x41*x41)
    x43=(x36*x38-x40*x40)
    x44=(x36*x37-x39*x39)
    x45=(x40*x41-x39*x38)
    x46=(x39*x41-x40*x37)
    x47=(x39*x40-x41*x36)
    x48=(x36*x42+x39*x45+x40*x46)
    x49=x42
    x50=x43
    x51=x44
    x52=((x42-x45)-(x45-x43))
    x53=((x42-x46)-(x46-x44))
    x54=((x43-x47)-(x47-x44))
    x55=1/sqrt(x49)
    x56=1/sqrt(x50)
    x57=1/sqrt(x51)
    x58=1/sqrt(x52)
    x59=1/sqrt(x53)
    x60=1/sqrt(x54)
    x61=kk*sqrt(x48)
    x62=(x42*c(i,0,0)+x43*c(i,0,1)+x44*c(i,0,2)+2*(x45*c(i,0,3)+x46*c(i,0,4)+x47*c(i,0,5)))/x48
    x63=(x42*c(j,s,0)+x43*c(j,s,1)+x44*c(j,s,2)+2*(x45*c(j,s,3)+x46*c(j,s,4)+x47*c(j,s,5)))/x48
    x64=c(i,0,0)+c(j,s,0)
    x65=c(i,0,1)+c(j,s,1)
    x66=c(i,0,2)+c(j,s,2)
    x67=c(i,0,3)+c(j,s,3)
    x68=c(i,0,4)+c(j,s,4)
    x69=c(i,0,5)+c(j,s,5)
    x70=(x37*x66+x65*x38-x41*x69-x69*x41)
    x71=(x36*x66+x64*x38-x40*x68-x68*x40)
    x72=(x36*x65+x64*x37-x39*x67-x67*x39)
    x73=(x40*x69+x68*x41-x39*x66-x67*x38)
    x74=(x39*x69+x67*x41-x40*x65-x68*x37)
    x75=(x39*x68+x67*x40-x41*x64-x69*x36)
    x76=t(i,0)+t(j,s)-(x62+x63)
    x77=pi/2/x49
    x78=asn(x45,x55*x56)
    x79=asn(x46,x55*x57)
    x80=asn((x42-x45),x55*x58)
    x81=asn((x42-x46),x55*x59)
    x82=asn((x45-x46),x55*x60)
    x83=pi/2/x50
    x84=asn(x47,x56*x57)
    x85=asn((x45-x43),x56*x58)
    x86=asn((x45-x47),x56*x59)
    x87=asn((x43-x47),x56*x60)
    x88=pi/2/x51
    x89=asn((x46-x47),x57*x58)
    x90=asn((x46-x44),x57*x59)
    x91=asn((x47-x44),x57*x60)
    x92=pi/2/x52
    x93=asn(((x42-x46)-(x45-x47)),x58*x59)
    x94=asn(((x45-x46)-(x43-x47)),x58*x60)
    x95=pi/2/x53
    x96=asn(((x45-x46)-(x47-x44)),x59*x60)
    x97=pi/2/x54
    return (t(i,0)*t(j,s)-3/2*(t(i,0)*x63+t(j,s)*x62)+15/4*x62*x63-3/2*((x37*c(j,s,2)+c(j,s,1)*x38-x41*c(j,s,5)-c(j,s,5)*x41)*c(i,0,0)+(x36*c(j,s,2)+c(j,s,0)*x38-x40*c(j,s,4)-c(j,s,4)*x40)*c(i,0,1)+(x36*c(j,s,1)+c(j,s,0)*x37-x39*c(j,s,3)-c(j,s,3)*x39)*c(i,0,2)+2*((x40*c(j,s,5)+c(j,s,4)*x41-x39*c(j,s,2)-c(j,s,3)*x38)*c(i,0,3)+(x39*c(j,s,5)+c(j,s,3)*x41-x40*c(j,s,1)-c(j,s,4)*x37)*c(i,0,4)+(x39*c(j,s,4)+c(j,s,3)*x40-x41*c(j,s,0)-c(j,s,5)*x36)*c(i,0,5)))/x48+x61*((x58*(x76-((x70-x73)-(x73-x71))/(2*x52))+x59*(x76-((x70-x74)-(x74-x72))/(2*x53))+x60*(x76-((x71-x75)-(x75-x72))/(2*x54)))/10-(x55*(x76-x70/(2*x49))+x56*(x76-x71/(2*x50))+x57*(x76-x72/(2*x51))))+kk*kk*x48*((((x92+x93+x94)/10-(x80+x85+x89))+((x93+x95+x96)/10-(x81+x86+x90))+((x94+x96+x97)/10-(x82+x87+x91)))/10-(((x80+x81+x82)/10-(x77+x78+x79))+((x85+x86+x87)/10-(x78+x83+x84))+((x89+x90+x91)/10-(x79+x84+x88)))))/(x48*sqrt(x48))
s2=sum(co(i)*co(j)*(1 if j==i else 2)*sum(k2(i,j,s) for s in range(6)) for i in range(n) for j in range(i+1))
assert show(96610*(s2+9/16*s1)/(s1/2+9/8*s0))<show(96610*s1/2/s0)
assert s1/2< -9/8*s0
assert s2+(9/8-(-124228.9641501044)/96610)*(s1/2)-9/8*(-124228.9641501044)/96610*s0<=0
assert s1/2<(-124228.9632595394)/96610*s0
```

The certificate's arrays, by value or by size: size = 2347; w: 2347 × 6; co: 2347.

The calls to `show` printed:

```text
[-124228.9632621587389808843 +/- 1.88e-20]
[-124228.9641328610579184496 +/- 4.23e-20]
```

## Proof

Comments that start with `-->` or `/->` are Lean's own output: what is new in the first goal and its hypotheses before the next tactic, apart from very long entries. In them, … is a subterm that hasn't changed since that goal or hypothesis was last shown.

```lean
open MeasureTheory Real Function Filter Topology
set_option maxHeartbeats 1500000
noncomputable section
section
variable {E : Type} [NormedAddCommGroup E] [NormedSpace ℝ E] {f g : E → ℝ}
def D (v : E) (f : E → ℝ) (x : E) := fderiv ℝ f x v
lemma Dline (h : Differentiable ℝ f) (v x : E) : HasDerivAt (fun t:ℝ => f (x+t•v)) (D v f x) 0 :=
  (h x).hasFDerivAt.hasLineDerivAt v
lemma Deq (h : Differentiable ℝ f) {v x : E} {d} (k : HasDerivAt (fun t:ℝ => f (x+t•v)) d 0) : D v f x=d := (Dline h v x).unique k
lemma Dmul (h : Differentiable ℝ f) (k : Differentiable ℝ g) (v) : D v (fun x=>f x*g x)=fun x=>D v f x*g x+f x*D v g x := by
  ext x; simp [D,fderiv_fun_mul (h x) (k x)]; ring
lemma Dadd (h : Differentiable ℝ f) (k : Differentiable ℝ g) (v) : D v (fun x=>f x+g x)=fun x=>D v f x+D v g x := by
  ext x; simp [D,fderiv_fun_add (h x) (k x)]
lemma Dexp (h : Differentiable ℝ f) (v) : D v (fun x=>exp (-f x))=fun x=> -D v f x*exp (-f x) := by
  ext x; apply Deq (by fun_prop); /-> x : E  ⊢ HasDerivAt (fun t => rexp (-f (x + t • v))) (-D v f x * rexp (-f x)) 0 -/ simpa [mul_comm] using (Dline h v x).neg.exp
lemma td (h : HasTemperateGrowth f) : Differentiable ℝ f := h.1.differentiable (by simp)
lemma tD (h : HasTemperateGrowth f) (v) : HasTemperateGrowth (D v f) := …  -- left out, as it's much like another proof
inductive Ni : (E → ℝ) → Prop
  | base {q : E → ℝ} : HasTemperateGrowth q → (∃ e>0,∀ x,e*‖x‖^2≤q x) → Ni (fun x=>exp (-q x))
  | tm {f g : E → ℝ} : Ni f → HasTemperateGrowth g → Ni (fun x=>g x*f x)
  | add {f g : E → ℝ} : Ni f → Ni g → Ni (fun x=>f x+g x)
lemma Ni.eq (h : Ni f) (k : ∀ x,f x=g x) : Ni g := funext k ▸ h
lemma Ni.cm (h : Ni f) (c:ℝ) : Ni (fun x=>c*f x) := h.tm (.const c)
lemma Ni.sm (h : Ni f) : ContDiff ℝ (⊤:ℕ∞) f := by
  induction h with
  --> a : HasTemperateGrowth q✝;  a✝ : ∃ e > 0, ∀ (x : E), e * ‖x‖ ^ 2 ≤ q✝ x
  --> ⊢ ContDiff ℝ ↑⊤ fun x => rexp (-q✝ x)
  | base a _ => exact a.1.neg.exp
  --> a✝ : Ni f✝;  a : HasTemperateGrowth g✝;  b : ContDiff ℝ (↑⊤) f✝  ⊢ ContDiff ℝ ↑⊤ fun x => g✝ x * f✝ x
  | tm _ a b => exact a.1.mul b
  --> a✝¹ : Ni f✝;  a✝ : Ni g✝;  a : ContDiff ℝ (↑⊤) f✝;  b : ContDiff ℝ (↑⊤) g✝
  --> ⊢ ContDiff ℝ ↑⊤ fun x => f✝ x + g✝ x
  | add _ _ a b => exact a.add b
lemma Ni.df (h : Ni f) : Differentiable ℝ f := h.sm.differentiable (by simp)
lemma Ni.d (h : Ni f) (v) : Ni (D v f) := by
  induction h with
  --> a : HasTemperateGrowth q✝;  b : ∃ e > 0, ∀ (x : E), e * ‖x‖ ^ 2 ≤ q✝ x
  --> ⊢ Ni (D v fun x => rexp (-q✝ x))
  | base a b => rw [Dexp (td a)]; /-> ⊢ Ni fun x => -D v q✝ x * rexp (-q✝ x) -/ exact (Ni.base a b).tm (tD a v).neg
  --> h : Ni f✝;  a : HasTemperateGrowth g✝;  b : Ni (D v f✝)  ⊢ Ni (D v fun x => g✝ x * f✝ x)
  | tm h a b => rw [Dmul (td a) h.df]; /-> ⊢ Ni fun x => D v g✝ x * f✝ x + g✝ x * D v f✝ x -/ exact (h.tm (tD a v)).add (b.tm a)
  --> h : Ni f✝;  k : Ni g✝;  a : Ni (D v f✝);  b : Ni (D v g✝)  ⊢ Ni (D v fun x => f✝ x + g✝ x)
  | add h k a b => rw [Dadd h.df k.df]; /-> ⊢ Ni fun x => D v f✝ x + D v g✝ x -/ exact a.add b
lemma pbd (k:ℕ) {e:ℝ} (h:0<e) : ∃ C,∀ r≥(0:ℝ),(1+r)^k≤C*exp (e*r^2) := by
  refine ⟨exp (k^2/e),fun r hr=>?_⟩
  --> r : ℝ;  hr : r ≥ 0  ⊢ (1 + r) ^ k ≤ rexp (↑k ^ 2 / e) * rexp (e * r ^ 2)
  calc _ ≤ exp r^k := by gcongr; /-> ⊢ 1 + r ≤ rexp r -/ linarith [add_one_le_exp r]
    _ ≤ _ := by
      rw [←exp_nat_mul,←exp_add,exp_le_exp,←sub_le_iff_le_add,le_div_iff₀ h]
      --> ⊢ (↑k * r - e * r ^ 2) * e ≤ ↑k ^ 2
      nlinarith [sq_nonneg (k-e*r),sq_nonneg (e*r),sq_nonneg (k:ℝ)]
lemma Ni.bd (h : Ni f) : ∃ e>0,∃ C,∀ x,‖f x‖≤C/exp (e*‖x‖^2) := by
  induction h with
  | base a b =>
    --> a : HasTemperateGrowth q✝;  b : ∃ e > 0, ∀ (x : E), e * ‖x‖ ^ 2 ≤ q✝ x
    --> ⊢ ∃ e > 0, ∃ C, ∀ (x : E), ‖(fun x => rexp (-q✝ x)) x‖ ≤ C / rexp (e * ‖x‖ ^ 2)
    obtain ⟨e,h,b⟩:=b
    --> e : ℝ;  h : e > 0;  b : ∀ (x : E), e * ‖x‖ ^ 2 ≤ q✝ x
    exact ⟨e,h,1,fun x=>by simpa [←exp_neg] using b x⟩
  | @tm f g _ a b =>
    --> g : E → ℝ;  a : HasTemperateGrowth g;  b : ∃ e > 0, ∃ C, ∀ (x : E), ‖f x‖ ≤ C / rexp (e * ‖x‖ ^ 2)
    --> ⊢ ∃ e > 0, ∃ C, ∀ (x : E), ‖(fun x => g x * f x) x‖ ≤ C / rexp (e * ‖x‖ ^ 2)
    obtain ⟨e,h,C,b⟩:=b
    --> e : ℝ;  h : e > 0;  C : ℝ;  b : ∀ (x : E), ‖f x‖ ≤ C / rexp (e * ‖x‖ ^ 2)
    obtain ⟨k,B,a⟩:=a.2 0
    --> k : ℕ;  B : ℝ;  a : ∀ (x : E), ‖iteratedFDeriv ℝ 0 g x‖ ≤ B * (1 + ‖x‖) ^ k
    obtain ⟨A,p⟩:=pbd k (half_pos h)
    --> A : ℝ;  p : ∀ r ≥ 0, (1 + r) ^ k ≤ A * rexp (e / 2 * r ^ 2)
    refine ⟨e/2,half_pos h,|B| *A*C,fun x=>?_⟩
    --> x : E  ⊢ ‖(fun x => g x * f x) x‖ ≤ |B| * A * C / rexp (e / 2 * ‖x‖ ^ 2)
    have : ‖g x‖≤|B| *(A*exp (e/2*‖x‖^2)) := by
      have:=a x; rw [norm_iteratedFDeriv_zero] at this
      --> this : ‖g x‖ ≤ B * (1 + ‖x‖) ^ k
      exact this.trans (mul_le_mul (le_abs_self _) (p _ (norm_nonneg _)) (by positivity) (abs_nonneg _))
    refine (norm_mul_le_of_le this (b x)).trans_eq ?_
    --> ⊢ |B| * (A * rexp (e / 2 * ‖x‖ ^ 2)) * (C / rexp (e * ‖x‖ ^ 2)) = |B| * A * C / rexp (e / 2 * ‖x‖ ^ 2)
    rw [show e*‖x‖^2=e/2*‖x‖^2+e/2*‖x‖^2 by ring,exp_add]; /-> ⊢ |B| * (A * rexp (e / 2 * ‖x‖ ^ 2)) * (C / (rexp (e / 2 * ‖x‖ ^ 2) * rexp (e / 2 * ‖x‖ ^ 2))) = … -/ field_simp
  | add _ _ a b =>
    --> a✝¹ : Ni f✝;  a✝ : Ni g✝;  a : ∃ e > 0, ∃ C, ∀ (x : E), ‖f✝ x‖ ≤ C / rexp (e * ‖x‖ ^ 2)
    --> b : ∃ e > 0, ∃ C, ∀ (x : E), ‖g✝ x‖ ≤ C / rexp (e * ‖x‖ ^ 2)
    --> ⊢ ∃ e > 0, ∃ C, ∀ (x : E), ‖(fun x => f✝ x + g✝ x) x‖ ≤ C / rexp (e * ‖x‖ ^ 2)
    obtain ⟨e,h,C,a⟩:=a
    --> e : ℝ;  h : e > 0;  C : ℝ;  a : ∀ (x : E), ‖f✝ x‖ ≤ C / rexp (e * ‖x‖ ^ 2)
    obtain ⟨d,k,B,b⟩:=b
    --> d : ℝ;  k : d > 0;  B : ℝ;  b : ∀ (x : E), ‖g✝ x‖ ≤ B / rexp (d * ‖x‖ ^ 2)
    refine ⟨min e d,lt_min h k,|C|+|B|,fun x=>(norm_add_le_of_le (a x) (b x)).trans ?_⟩
    --> x : E  ⊢ C / rexp (e * ‖x‖ ^ 2) + B / rexp (d * ‖x‖ ^ 2) ≤ (|C| + |B|) / rexp (min e d * ‖x‖ ^ 2)
    rw [add_div]; /-> ⊢ … ≤ |C| / rexp (min e d * ‖x‖ ^ 2) + |B| / rexp (min e d * ‖x‖ ^ 2) -/ gcongr <;> simp [le_abs_self]
lemma Ni.mul (h : Ni f) (k : Ni g) : Ni (fun x=>f x*g x) := by
  induction h with
  --> a✝ : Ni f✝;  a : HasTemperateGrowth g✝;  b : Ni fun x => f✝ x * g x
  --> ⊢ Ni fun x => (fun x => g✝ x * f✝ x) x * g x
  | tm _ a b => exact (b.tm a).eq fun x=>by ring
  --> a✝¹ : Ni f✝;  a✝ : Ni g✝;  a : Ni fun x => f✝ x * g x;  b : Ni fun x => g✝ x * g x
  --> ⊢ Ni fun x => (fun x => f✝ x + g✝ x) x * g x
  | add _ _ a b => exact (a.add b).eq fun x=>by ring
  --> p : HasTemperateGrowth q✝;  q : ∃ e > 0, ∀ (x : E), e * ‖x‖ ^ 2 ≤ q✝ x
  --> ⊢ Ni fun x => (fun x => rexp (-q✝ x)) x * g x
  | base p q => induction k with
    --> a✝ : Ni f✝;  a : HasTemperateGrowth g✝;  b : Ni fun x => (fun x => rexp (-q✝ x)) x * f✝ x
    --> ⊢ Ni fun x => (fun x => rexp (-q✝ x)) x * (fun x => g✝ x * f✝ x) x
    | tm _ a b => exact (b.tm a).eq fun x=>by ring
    --> a✝¹ : Ni f✝;  a✝ : Ni g✝;  a : Ni fun x => (fun x => rexp (-q✝ x)) x * f✝ x
    --> b : Ni fun x => (fun x => rexp (-q✝ x)) x * g✝ x
    --> ⊢ Ni fun x => (fun x => rexp (-q✝ x)) x * (fun x => f✝ x + g✝ x) x
    | add _ _ a b => exact (a.add b).eq fun x=>by ring
    | base a b =>
      --> p : HasTemperateGrowth q✝¹;  q : ∃ e > 0, ∀ (x : E), e * ‖x‖ ^ 2 ≤ q✝¹ x;  a : HasTemperateGrowth q✝
      --> b : ∃ e > 0, ∀ (x : E), e * ‖x‖ ^ 2 ≤ q✝ x
      --> ⊢ Ni fun x => (fun x => rexp (-q✝¹ x)) x * (fun x => rexp (-q✝ x)) x
      obtain ⟨e,h,q⟩:=q
      --> e : ℝ;  h : e > 0;  q : ∀ (x : E), e * ‖x‖ ^ 2 ≤ q✝¹ x
      obtain ⟨d,k,b⟩:=b
      --> d : ℝ;  k : d > 0;  b : ∀ (x : E), d * ‖x‖ ^ 2 ≤ q✝ x
      exact (Ni.base (p.add a) ⟨e+d,add_pos h k,fun x=>by simp only [Pi.add_apply]; linarith [q x,b x]⟩).eq fun x=>by simp [exp_add,mul_comm]
lemma Ni.sq (h : Ni f) : Ni (fun x=>f x^2) := (h.mul h).eq fun x=>by ring
lemma nic (a : HasTemperateGrowth g) (b : ∃ e>0,∀ x,e*‖x‖^2≤g x) (h : ContDiff ℝ (⊤:ℕ∞) f) (k : HasCompactSupport f) : Ni f :=
  ((Ni.base a b).tm (g:=fun x=>f x*exp (g x)) (HasCompactSupport.hasTemperateGrowth k.mul_right (h.mul a.1.exp))).eq fun x=>by simp [exp_neg]
@[fun_prop] def Bd {A:Type} [TopologicalSpace A] (f:A→ℝ) : Prop := Continuous f ∧ ∃ C,∀ x,‖f x‖≤C
lemma Ni.b (h : Ni f) : Bd f := by
  obtain ⟨e,k,C,b⟩:=h.bd
  --> e : ℝ;  k : e > 0;  C : ℝ;  b : ∀ (x : E), ‖f x‖ ≤ C / rexp (e * ‖x‖ ^ 2)
  exact ⟨h.df.continuous,C,fun x=>(b x).trans (div_le_self (by simpa using (norm_nonneg _).trans (b 0)) (one_le_exp (by positivity)))⟩
variable [FiniteDimensional ℝ E] [MeasureSpace E] [BorelSpace E] [(volume:Measure E).IsAddHaarMeasure]
lemma Ni.i (h : Ni f) : Integrable f := by
  obtain ⟨e,k,C,b⟩:=h.bd
  --> e : ℝ;  k : e > 0;  C : ℝ;  b : ∀ (x : E), ‖f x‖ ≤ C / rexp (e * ‖x‖ ^ 2)
  obtain ⟨A,p⟩:=pbd (Module.finrank ℝ E+1) k
  --> A : ℝ;  p : ∀ r ≥ 0, (1 + r) ^ (Module.finrank ℝ E + 1) ≤ A * rexp (e * r ^ 2)
  refine ((integrable_one_add_norm (r:=(Module.finrank ℝ E+1:ℕ)) (by simp)).const_mul (A*C)).mono' h.df.continuous.aestronglyMeasurable (.of_forall fun x=>?_)
  --> x : E  ⊢ ‖f x‖ ≤ A * C * (1 + ‖x‖) ^ (-↑(Module.finrank ℝ E + 1))
  rw [rpow_neg (by positivity),rpow_natCast,le_mul_inv_iff₀ (by positivity)]
  --> ⊢ ‖f x‖ * (1 + ‖x‖) ^ (Module.finrank ℝ E + 1) ≤ A * C
  refine (mul_le_mul (b x) (p _ (norm_nonneg x)) (by positivity) ((norm_nonneg _).trans (b x))).trans_eq ?_
  --> ⊢ C / rexp (e * ‖x‖ ^ 2) * (A * rexp (e * ‖x‖ ^ 2)) = A * C
  field_simp
lemma Ni.z (h : Ni f) (v) : ∫ x,D v f x=0 := by
  simpa [D] using integral_mul_fderiv_eq_neg_fderiv_mul_of_integrable (μ:=volume) (f:=fun _=>(1:ℝ)) (g:=f) (v:=v) (by simp) ((h.d v).cm 1).i (h.cm 1).i (by simp) (fun x _=>h.df x)
end
section
variable {A:Type} [MeasurableSpace A] {μ:Measure A} {f g:A→ℝ} {a b:ℝ}
def HI (μ:Measure A) (f:A→ℝ) (a:ℝ) := Integrable f μ ∧ ∫ x,f x ∂μ=a
lemma hi (h:Integrable f μ) : HI μ f (∫ x,f x ∂μ) := ⟨h,rfl⟩
lemma HI.add (h:HI μ f a) (k:HI μ g b) : HI μ (fun x=>f x+g x) (a+b) := ⟨h.1.add k.1,by rw [integral_add h.1 k.1,h.2,k.2]⟩
lemma HI.cm (h:HI μ f a) (c:ℝ) : HI μ (fun x=>c*f x) (c*a) := ⟨h.1.const_mul c,by rw [integral_const_mul,h.2]⟩
lemma HI.eq (h:HI μ f a) (k:∀ x,f x=g x) (l:a=b) : HI μ g b := funext k ▸ l ▸ h
lemma HI.le (h:HI μ f a) (k:HI μ g b) (l:∀ x,f x≤g x) : a≤b := h.2 ▸ k.2 ▸ integral_mono h.1 k.1 l
lemma HI.un (h:HI μ f a) (l:∀ x,g x=f x) : ∫ x,g x ∂μ=a := by simp only [l,h.2]
lemma HI.sum {I:Type} (s:Finset I) {f:I→A→ℝ} {a:I→ℝ} (h:∀ i∈s,HI μ (f i) (a i)) : HI μ (fun x=>∑ i∈s,f i x) (∑ i∈s,a i) :=
  ⟨integrable_finset_sum _ fun i k=>(h i k).1,by rw [integral_finset_sum _ fun i k=>(h i k).1]; exact Finset.sum_congr rfl fun i k=>(h i k).2⟩
lemma HI.su {n} {f:Fin n→A→ℝ} {a:Fin n→ℝ} (h:∀ i,HI μ (f i) (a i)) : HI μ (fun x=>∑ i,f i x) (∑ i,a i) := HI.sum _ fun i _=>h i
def vr (μ:Measure A) (f:A→ℝ) := (∫ x,f x^2 ∂μ)-(∫ x,f x ∂μ)^2
def Po (μ:Measure A) (f e:A→ℝ) := Integrable e μ → vr μ f≤∫ x,e x ∂μ
end
section
variable {A B:Type} [MetricSpace A] [MetricSpace B] {f g:A→ℝ}
lemma Bd.c (c:ℝ) : Bd (fun _:A=>c) := ⟨continuous_const,_,fun _=>le_rfl⟩
lemma Bd.add : Bd f → Bd g → Bd (fun x=>f x+g x) := fun ⟨a,_,b⟩ ⟨c,_,d⟩=>⟨a.add c,_,fun x=>norm_add_le_of_le (b x) (d x)⟩
lemma Bd.sub : Bd f → Bd g → Bd (fun x=>f x-g x) := fun ⟨a,_,b⟩ ⟨c,_,d⟩=>⟨a.sub c,_,fun x=>norm_sub_le_of_le (b x) (d x)⟩
lemma Bd.mul : Bd f → Bd g → Bd (fun x=>f x*g x) := fun ⟨a,_,b⟩ ⟨c,_,d⟩=>⟨a.mul c,_,fun x=>norm_mul_le_of_le (b x) (d x)⟩
lemma Bd.cm (h:Bd f) (c:ℝ) : Bd (fun x=>c*f x) := (Bd.c c).mul h
lemma Bd.sq (h:Bd f) : Bd (fun x=>f x^2) := by simpa only [pow_two] using h.mul h
lemma Bd.o (h:Bd f) (k:B→A) (c:Continuous k:=by fun_prop) : Bd (fun x=>f (k x)) := ⟨h.1.comp c,h.2.imp fun _ b _=>b _⟩
variable [MeasurableSpace A] [BorelSpace A] [MeasurableSpace B] [BorelSpace B] [SecondCountableTopology A] [SecondCountableTopology B]
lemma Bd.i (h:Bd f) (μ:Measure A) [IsProbabilityMeasure μ] : HI μ f (∫ x,f x ∂μ) :=
  let ⟨a,C,b⟩:=h; hi ((integrable_const C).mono' a.aestronglyMeasurable (.of_forall b))
variable (μ:Measure A) [IsProbabilityMeasure μ] (ν:Measure B) [IsProbabilityMeasure ν]
lemma vrc (h:Bd f) (c:ℝ) : ∫ x,(f x-c)^2 ∂μ=vr μ f+((∫ x,f x ∂μ)-c)^2 :=
  ((((h.sq.i μ).add ((h.i μ).cm (-2*c))).add ((Bd.c (c^2)).i μ)).eq (fun x=>by ring) (by simp [vr]; ring)).2
lemma Bd.m {f:A×B→ℝ} (h:Bd f) : Bd (fun a=>∫ b,f (a,b) ∂ν) := by
  obtain ⟨h,C,b⟩:=h
  --> h : Continuous[instTopologicalSpaceProd, _] f;  C : ℝ;  b : ∀ (x : A × B), ‖f x‖ ≤ C
  exact ⟨continuous_of_dominated (bound:=fun _=>C) (fun a=>Continuous.aestronglyMeasurable (by fun_prop)) (fun _=>.of_forall fun _=>b _) (integrable_const _) (.of_forall fun _=>by fun_prop),_,fun a=>norm_integral_le_of_norm_le_const (.of_forall fun _=>b _)⟩
lemma ten {f e d:A×B→ℝ} (h:Bd f) (ie:Integrable e (μ.prod ν)) (id:Integrable d (μ.prod ν))
    (p:∀ b,Po μ (fun a=>f (a,b)) (fun a=>e (a,b))) (q:∀ᵐ a ∂μ,vr ν (fun b=>f (a,b))≤∫ b,d (a,b) ∂ν) : vr (μ.prod ν) f≤(∫ x,e x ∂μ.prod ν)+∫ x,d x ∂μ.prod ν := by
  have m:=h.m ν
  --> m : Bd fun a => ∫ (b : B), f (a, b) ∂ν
  have n:Bd (fun b=>∫ a,f (a,b) ∂μ):=(h.o Prod.swap).m μ
  have k:=h.sub (n.o (Prod.snd:A×B→B))
  --> k : Bd fun x => f x - ∫ (a : A), f (a, x.2) ∂μ
  have a:=integral_mono_ae (((h.sq.m ν).sub m.sq).i μ).1 id.integral_prod_left q
  --> a : ∫ (x : A), ∫ (b : B), f (x, b) ^ 2 ∂ν - (∫ (b : B), f (x, b) ∂ν) ^ 2 ∂μ ≤ ∫ (x : A), ∫ (y : B), d (x, y) ∂ν ∂μ
  rw [integral_sub ((h.sq.m ν).i μ).1 (m.sq.i μ).1,←integral_prod _ id] at a
  --> a : ∫ (a : A), ∫ (b : B), f (a, b) ^ 2 ∂ν ∂μ - ∫ (a : A), (∫ (b : B), f (a, b) ∂ν) ^ 2 ∂μ ≤ ∫ (z : A × B), d z ∂μ.prod ν
  have b: ∫ x,(f x-∫ a,f (a,x.2) ∂μ)^2 ∂μ.prod ν≤∫ x,e x ∂μ.prod ν := by
    rw [integral_prod_symm _ ie,integral_prod_symm _ (k.sq.i _).1]
    --> ⊢ ∫ (y : B), ∫ (x : A), (f (x, y) - ∫ (a : A), f (a, (x, y).2) ∂μ) ^ 2 ∂μ ∂ν ≤ ∫ (y : B), ∫ (x : A), e (x, y) ∂μ ∂ν
    apply integral_mono_ae (k.sq.i (μ.prod ν)).1.integral_prod_right ie.integral_prod_right
    --> ⊢ (fun y => ∫ (x : A), (f (x, y) - ∫ (a : A), f (a, (x, y).2) ∂μ) ^ 2 ∂μ) ≤ᵐ[ν] fun y => ∫ (x : A), e (x, y) ∂μ
    filter_upwards [ie.prod_left_ae] with b hb
    --> b : B;  hb : Integrable (fun x => e (x, b)) μ
    --> ⊢ ∫ (x : A), (f (x, b) - ∫ (a : A), f (a, b) ∂μ) ^ 2 ∂μ ≤ ∫ (x : A), e (x, b) ∂μ
    simpa [vrc μ (h.o (fun a=>(a,b)))] using p b hb
  have c:=((m.sub (.c (∫ b,∫ a,f (a,b) ∂μ ∂ν))).sq.i μ).le ((k.sq.m ν).i μ) fun a=>by
    --> a : A
    --> ⊢ (∫ (b : B), f (a, b) ∂ν - ∫ (b : B), ∫ (a : A), f (a, b) ∂μ ∂ν) ^ 2 ≤ ∫ (b : B), (f (a, b) - ∫ (a_1 : A), f (a_1, (a, b).2) ∂μ) ^ 2 ∂ν
    have l:=h.o (fun b:B=>(a,b))
    --> l : Bd fun x => f (a, x)
    have u:=vrc ν (l.sub n) (∫ b,(f (a,b)-∫ a,f (a,b) ∂μ) ∂ν)
    --> u : ∫ (x : B), (f (a, x) - ∫ (a : A), f (a, x) ∂μ - ∫ (b : B), f (a, b) - ∫ (a : A), f (a, b) ∂μ ∂ν) ^ 2 ∂ν = (vr ν fun x => f (a, x) - ∫ (a : A), f (a, x) ∂μ) + (∫ (x : B), f (a, x) - ∫ (a : A), f (a, x) ∂μ ∂ν - ∫ (b : B), f (a, b) - ∫ (a : A), f (a, b) ∂μ ∂ν) ^ 2
    have v:=(integral_nonneg fun _=>sq_nonneg _).trans_eq u
    --> v : 0 ≤ (vr ν fun x => f (a, x) - ∫ (a : A), f (a, x) ∂μ) + (∫ (x : B), f (a, x) - ∫ (a : A), f (a, x) ∂μ ∂ν - ∫ (b : B), f (a, b) - ∫ (a : A), f (a, b) ∂μ ∂ν) ^ 2
    simpa [vr,integral_sub (l.i ν).1 (n.i ν).1] using v
  --> c : ∫ (x : A), (∫ (b : B), f (x, b) ∂ν - ∫ (b : B), ∫ (a : A), f (a, b) ∂μ ∂ν) ^ 2 ∂μ ≤ ∫ (x : A), ∫ (b : B), (f (x, b) - ∫ (a : A), f (a, (x, b).2) ∂μ) ^ 2 ∂ν ∂μ
  rw [vrc μ m] at c
  --> c : (vr μ fun a => ∫ (b : B), f (a, b) ∂ν) + (∫ (x : A), ∫ (b : B), f (x, b) ∂ν ∂μ - …) ^ 2 ≤ …
  rw [integral_prod _ (k.sq.i _).1] at b
  --> b : ∫ (x : A), ∫ (y : B), (f (x, y) - ∫ (a : A), f (a, (x, y).2) ∂μ) ^ 2 ∂ν ∂μ ≤ ∫ (x : A × B), e x ∂μ.prod ν
  unfold vr at *
  --> q : ∀ᵐ (a : A) ∂μ, ∫ (x : B), (fun b => f (a, b)) x ^ 2 ∂ν - (∫ (x : B), (fun b => f (a, b)) x ∂ν) ^ 2 ≤ ∫ (b : B), d (a, b) ∂ν
  --> c : ∫ (x : A), (fun a => ∫ (b : B), f (a, b) ∂ν) x ^ 2 ∂μ - (∫ (x : A), (fun a => ∫ (b : B), f (a, b) ∂ν) x ∂μ) ^ 2 + … ≤ …
  --> ⊢ ∫ (x : A × B), f x ^ 2 ∂μ.prod ν - (∫ (x : A × B), f x ∂μ.prod ν) ^ 2 ≤ …
  rw [integral_prod _ (h.sq.i _).1,integral_prod _ (h.i _).1]
  --> ⊢ ∫ (x : A), ∫ (y : B), f (x, y) ^ 2 ∂ν ∂μ - (∫ (x : A), ∫ (y : B), f (x, y) ∂ν ∂μ) ^ 2 ≤ …
  have:=(le_add_of_nonneg_right (sq_nonneg _)).trans (c.trans b)
  --> this : ∫ (x : A), (fun a => ∫ (b : B), f (a, b) ∂ν) x ^ 2 ∂μ - (∫ (x : A), (fun a => ∫ (b : B), f (a, b) ∂ν) x ∂μ) ^ 2 ≤ ∫ (x : A × B), e x ∂μ.prod ν
  linarith
lemma tens (n:ℕ) (f:(Fin n→A)→ℝ) (e:Fin n→(Fin n→A)→ℝ) (h:Bd f) (ie:∀ i,Integrable (e i) (.pi fun _=>μ))
    (p:∀ i x,Po μ (fun a=>f (update x i a)) (fun a=>e i (update x i a))) : vr (.pi fun _=>μ) f≤∑ i,∫ x,e i x ∂.pi fun _=>μ := by
  induction n with
  --> f : (Fin 0 → A) → ℝ;  e : Fin 0 → (Fin 0 → A) → ℝ
  --> ie : ∀ (i : Fin 0), Integrable (e i) (Measure.pi fun x => μ)
  --> p : ∀ (i : Fin 0) (x : Fin 0 → A), Po μ (fun a => f (update x i a)) fun a => e i (update x i a)
  --> ⊢ vr (Measure.pi fun x => μ) f ≤ ∑ i, ∫ (x : Fin 0 → A), e i x ∂Measure.pi fun x => μ
  | zero => simp [vr,integral_unique]
  | succ n ih =>
    --> ih : ∀ (f : (Fin n → A) → ℝ) (e : Fin n → (Fin n → A) → ℝ), Bd f → (∀ (i : Fin n), Integrable (e i) (Measure.pi fun x => μ)) → (∀ (i : Fin n) (x : Fin n → A), Po μ (fun a => f (update x i a)) fun a => e i (update x i a)) → vr (Measure.pi fun x => μ) f ≤ ∑ i, ∫ (x : Fin n → A), e i x ∂Measure.pi fun x => μ
    --> f : (Fin (n + 1) → A) → ℝ;  e : Fin (n + 1) → (Fin (n + 1) → A) → ℝ
    --> ie : ∀ (i : Fin (n + 1)), Integrable (e i) (Measure.pi fun x => μ)
    --> p : ∀ (i : Fin (n + 1)) (x : Fin (n + 1) → A), Po μ (fun a => f (update x i a)) fun a => e i (update x i a)
    --> ⊢ vr (Measure.pi fun x => μ) f ≤ ∑ i, ∫ (x : Fin (n + 1) → A), e i x ∂Measure.pi fun x => μ
    have m:=(measurePreserving_piFinSuccAbove (fun _:Fin (n+1)=>μ) 0).symm
    --> m : MeasurePreserving (⇑(MeasurableEquiv.piFinSuccAbove (fun x => A) 0).symm) (μ.prod (Measure.pi fun j => μ)) (Measure.pi fun x => μ)
    have E:⇑(MeasurableEquiv.piFinSuccAbove (fun _:Fin (n+1)=>A) 0).symm=fun x=>Fin.cons x.1 x.2 := by
      funext x; /-> x : A × (Fin n → A)  ⊢ (MeasurableEquiv.piFinSuccAbove (fun x => A) 0).symm x = Fin.cons x.1 x.2 -/ simp [MeasurableEquiv.piFinSuccAbove,Fin.consEquiv]
    --> E : ⇑(MeasurableEquiv.piFinSuccAbove (fun x => A) 0).symm = fun x => Fin.cons x.1 x.2
    have j:=fun i=>m.integrable_comp_of_integrable (ie i)
    --> j : ∀ (i : Fin (n + 1)), Integrable (e i ∘ ⇑(MeasurableEquiv.piFinSuccAbove (fun x => A) 0).symm) (μ.prod (Measure.pi fun j => μ))
    simp only [vr,←m.integral_comp',E,comp_def] at j ⊢
    --> j : ∀ (i : Fin (n + 1)), Integrable (fun x => e i (Fin.cons x.1 x.2)) (μ.prod (Measure.pi fun j => μ))
    --> ⊢ ∫ (x : A × (Fin n → A)), f (Fin.cons x.1 x.2) ^ 2 ∂μ.prod (Measure.pi fun j => μ) - (∫ (x : A × (Fin n → A)), f (Fin.cons x.1 x.2) ∂μ.prod (Measure.pi fun j => μ)) ^ 2 ≤ ∑ x, ∫ (x_1 : A × (Fin n → A)), e x (Fin.cons x_1.1 x_1.2) ∂μ.prod (Measure.pi fun j => μ)
    rw [Fin.sum_univ_succ,←integral_finset_sum _ fun (i:Fin n) _=>j i.succ]
    --> ⊢ … ≤ ∫ (x : A × (Fin n → A)), e 0 (Fin.cons x.1 x.2) ∂μ.prod (Measure.pi fun j => μ) + ∫ (a : A × (Fin n → A)), ∑ i, e i.succ (Fin.cons a.1 a.2) ∂μ.prod (Measure.pi fun j => μ)
    refine ten μ _ (h.o (fun x:A×(Fin n→A)=>Fin.cons x.1 x.2)) (j 0) (integrable_finset_sum _ fun (i:Fin n) _=>j i.succ) (fun b=>?_) ?_
    --> b : Fin n → A
    --> ⊢ Po μ (fun a => f (Fin.cons (a, b).1 (a, b).2)) fun a => e 0 (Fin.cons (a, b).1 (a, b).2)
    · obtain ⟨a⟩:=nonempty_of_isProbabilityMeasure μ
      --> a : A
      simpa using p 0 (Fin.cons a b)
    --> ⊢ ∀ᵐ (a : A) ∂μ, (vr (Measure.pi fun j => μ) fun b => f (Fin.cons (a, b).1 (a, b).2)) ≤ ∫ (b : Fin n → A), ∑ i, e i.succ (Fin.cons (a, b).1 (a, b).2) ∂Measure.pi fun j => μ
    · filter_upwards [ae_all_iff.2 fun i:Fin n=>(j i.succ).prod_right_ae] with a ha
      --> a : A;  ha : ∀ (i : Fin n), Integrable (fun y => e i.succ (Fin.cons a y)) (Measure.pi fun j => μ)
      --> ⊢ (vr (Measure.pi fun j => μ) fun b => f (Fin.cons a b)) ≤ ∫ (b : Fin n → A), ∑ i, e i.succ (Fin.cons a b) ∂Measure.pi fun j => μ
      rw [integral_finset_sum _ fun i _=>ha i]
      --> ⊢ … ≤ ∑ i, ∫ (a_1 : Fin n → A), e i.succ (Fin.cons a a_1) ∂Measure.pi fun j => μ
      exact ih _ _ (h.o (fun b:Fin n→A=>Fin.cons a b)) ha fun i x=>by simpa only [Fin.cons_update] using p i.succ (Fin.cons a x)
end
section
variable {A:Type} [MeasureSpace A] {w:A→ℝ}
def wd (w:A→ℝ) : Measure A := volume.withDensity fun x=>.ofReal (w x)
lemma wdi (m:Measurable w) (p:∀ x,0≤w x) (f:A→ℝ) : ∫ x,f x ∂wd w=∫ x,w x*f x := by
  rw [wd,integral_withDensity_eq_integral_toReal_smul m.ennreal_ofReal (by simp)]; simp [p]
lemma wdI (m:Measurable w) (p:∀ x,0≤w x) (f:A→ℝ) : Integrable f (wd w) ↔ Integrable (fun x=>w x*f x) := by
  rw [wd,integrable_withDensity_iff m.ennreal_ofReal (by simp)]; simp [p,mul_comm]
lemma wdp (h:HI volume w 1) (p:∀ x,0≤w x) : IsProbabilityMeasure (wd w) :=
  ⟨by simp [wd,←ofReal_integral_eq_lintegral_ofReal h.1 (.of_forall p),h.2]⟩
lemma wdpi [SigmaFinite (volume:Measure A)] (h:HI volume w 1) (p:∀ x,0≤w x) (n) : Measure.pi (fun _:Fin n=>wd w)=wd fun x=>∏ i,w (x i) := by
  have:=wdp h p
  --> this : IsProbabilityMeasure (wd w)
  refine Measure.pi_eq fun s m=>?_
  --> s : Fin n → Set A;  m : ∀ (i : Fin n), MeasurableSet (s i)
  --> ⊢ (wd fun x => ∏ i, w (x i)) (Set.univ.pi s) = ∏ i, (wd w) (s i)
  rw [wd,withDensity_apply _ (.univ_pi m),volume_pi,Measure.restrict_pi_pi,←ofReal_integral_eq_lintegral_ofReal (Integrable.fintype_prod fun _=>h.1.restrict) (.of_forall fun x=>Finset.prod_nonneg fun _ _=>p _),integral_fintype_prod_eq_prod (fun _=>w),ENNReal.ofReal_prod_of_nonneg fun _ _=>integral_nonneg p]
  --> ⊢ ∏ i, ENNReal.ofReal (∫ (x : A) in s i, w x) = ∏ i, (wd w) (s i)
  congr 1; ext i
  --> i : Fin n  ⊢ ENNReal.ofReal (∫ (x : A) in s i, w x) = (wd w) (s i)
  rw [wd,withDensity_apply _ (m i),ofReal_integral_eq_lintegral_ofReal h.1.restrict (.of_forall p)]
end
def gw (x:ℝ) := (√π)⁻¹*exp (-x^2)
lemma gwp (x) : 0≤gw x := by unfold gw; /-> ⊢ 0 ≤ (√π)⁻¹ * rexp (-x ^ 2) -/ positivity
@[fun_prop] lemma gwc : Continuous gw := by unfold gw; /-> ⊢ Continuous fun x => (√π)⁻¹ * rexp (-x ^ 2) -/ fun_prop
lemma gwi : HI volume gw 1 := (HI.cm ⟨integrable_exp_neg_mul_sq one_pos,integral_gaussian 1⟩ (√π)⁻¹).eq (by simp [gw]) (by rw [div_one]; /-> ⊢ (√π)⁻¹ * √π = 1 -/ field_simp)
abbrev γ := wd gw
instance : IsProbabilityMeasure γ := wdp gwi gwp
lemma node {f d:ℝ→ℝ} (h:Bd f) (k:Bd d) (l:∀ x,HasDerivAt f (d x) x) (a) (z:f a=0) : ∃ g:ℝ→ℝ,(∀ x,f x=(x-a)*g x) ∧ HI γ (fun x=>2*d x*g x-g x^2-2*f x^2-2*a*f x*g x) 0 := by
  let g:=dslope f a
  have e(x):f x=(x-a)*g x := by simpa [z] using (sub_smul_dslope f a x).symm
  have b:Bd g := by
    refine ⟨continuousOn_univ.1 ((continuousOn_dslope univ_mem).2 ⟨h.1.continuousOn,(l a).differentiableAt⟩),k.2.imp fun C c x=>?_⟩
    --> C : ℝ;  c : ∀ (x : ℝ), ‖d x‖ ≤ C;  x : ℝ  ⊢ ‖g x‖ ≤ C
    by_cases q:x=a
    --> q : x = a
    · simpa [g,q,(l a).deriv] using c a
    --> q : ¬x = a
    have:=convex_univ.norm_image_sub_le_of_norm_hasDerivWithin_le (fun x _=>(l x).hasDerivWithinAt) (fun x _=>c x) (Set.mem_univ a) (Set.mem_univ x)
    --> this : ‖f x - f a‖ ≤ C * ‖x - a‖
    rw [z,sub_zero,e,norm_mul,mul_comm] at this
    --> this : ‖g x‖ * ‖x - a‖ ≤ C * ‖x - a‖
    exact le_of_mul_le_mul_right this (norm_pos_iff.2 (sub_ne_zero.2 q))
  have B:=((((k.cm 2).mul b).sub b.sq).sub (h.sq.cm 2)).sub ((h.cm (2*a)).mul b)
  --> B : Bd fun x => 2 * d x * g x - g x ^ 2 - 2 * f x ^ 2 - 2 * a * f x * g x
  refine ⟨g,e,(B.i γ).1,?_⟩
  --> ⊢ ∫ (x : ℝ), (fun x => 2 * d x * g x - g x ^ 2 - 2 * f x ^ 2 - 2 * a * f x * g x) x ∂γ = 0
  clear_value g
  rw [wdi gwc.measurable gwp]
  --> ⊢ ∫ (x : ℝ), gw x * (2 * d x * g x - g x ^ 2 - 2 * f x ^ 2 - 2 * a * f x * g x) = 0
  have I:=(wdI gwc.measurable gwp _).1 (B.i γ).1
  --> I : Integrable (fun x => gw x * (2 * d x * g x - g x ^ 2 - 2 * f x ^ 2 - 2 * a * f x * g x)) volume
  refine integral_eq_zero_of_hasDerivAt_of_integrable (fun x=>?_) I ((wdI gwc.measurable gwp _).1 ((h.mul b).i γ).1)
  --> x : ℝ  ⊢ HasDerivAt (fun x => gw x * (f x * g x)) (gw x * …) x
  refine hasDerivAt_of_hasDerivAt_of_ne' (x:=a) (fun y q=>?_) (gwc.mul (h.mul b).1).continuousAt (gwc.mul B.1).continuousAt x
  --> y : ℝ;  q : y ≠ a  ⊢ HasDerivAt (gw * fun x => f x * g x) ((gw * fun x => … - 2 * a * f x * g x) y) y
  have n:=sub_ne_zero.2 q
  --> n : y - a ≠ 0
  have G:=((l y).fun_div ((hasDerivAt_id' y).sub_const a) n).congr_of_eventuallyEq (f₁:=g) (by
    --> ⊢ g =ᶠ[𝓝 y] fun y => f y / (y - a)
    filter_upwards [eventually_ne_nhds q] with t q
    --> t : ℝ;  q : t ≠ a  ⊢ g t = f t / (t - a)
    rw [e,mul_div_cancel_left₀ _ (sub_ne_zero.2 q)])
  --> G : HasDerivAt g ((d y * (y - a) - f y * 1) / (y - a) ^ 2) y
  refine (((hasDerivAt_pow 2 y).fun_neg.exp.const_mul (√π)⁻¹).fun_mul ((l y).fun_mul G)).congr_deriv ?_
  --> ⊢ (√π)⁻¹ * (rexp (-y ^ 2) * -(↑2 * y ^ (2 - 1))) * (f y * g y) + (√π)⁻¹ * rexp (-y ^ 2) * (d y * g y + f y * ((d y * (y - a) - f y * 1) / (y - a) ^ 2)) = … y
  simp [gw,e]; field_simp; /-> ⊢ g y * (-(y * 2 * (y - a) * g y) + (d y + (d y - g y))) = g y * (2 * d y - g y - 2 * (y - a) ^ 2 * g y - 2 * a * (y - a) * g y) -/ ring
lemma odd1 {f d:ℝ→ℝ} (h:Bd f) (k:Bd d) (l:∀ x,HasDerivAt f (d x) x) (z:f 0=0) : 0≤∫ x,d x^2-2*f x^2 ∂γ := by
  obtain ⟨g,_,i⟩:=node h k l 0 z
  --> g : ℝ → ℝ;  left✝ : ∀ (x : ℝ), f x = (x - 0) * g x
  --> i : HI γ (fun x => 2 * d x * g x - g x ^ 2 - 2 * f x ^ 2 - 2 * 0 * f x * g x) 0
  exact i.le ((k.sq.sub (h.sq.cm 2)).i γ) fun x=>by nlinarith [sq_nonneg (d x-g x)]
lemma even1 {f d:ℝ→ℝ} (h:Bd f) (k:Bd d) (l:∀ x,HasDerivAt f (d x) x) (z:∀ x,f (-x)=f x) : vr γ f≤∫ x,1/4*d x^2 ∂γ := by
  obtain ⟨a,A⟩:∃ a:ℝ,a^2=1/2:=⟨_,sq_sqrt (by norm_num)⟩
  have b:=h.sub (.c (f a))
  --> b : Bd fun x => f x - f a
  obtain ⟨g,p,i⟩:=node b k (fun x=>(l x).sub_const _) a (by simp)
  --> g : ℝ → ℝ;  p : ∀ (x : ℝ), f x - f a = (x - a) * g x
  --> i : HI γ (fun x => 2 * d x * g x - g x ^ 2 - 2 * (f x - f a) ^ 2 - 2 * a * (f x - f a) * g x) 0
  obtain ⟨u,q,j⟩:=node b k (fun x=>(l x).sub_const _) (-a) (by simp [z])
  --> u : ℝ → ℝ;  q : ∀ (x : ℝ), f x - f a = (x - -a) * u x
  --> j : HI γ (fun x => 2 * d x * u x - u x ^ 2 - 2 * (f x - f a) ^ 2 - 2 * -a * (f x - f a) * u x) 0
  have:=((i.add j).add ((b.sq.i γ).cm 4)).le (k.sq.i γ) fun x=>by
    --> x : ℝ
    --> ⊢ 2 * d x * g x - g x ^ 2 - 2 * (f x - f a) ^ 2 - 2 * a * (f x - f a) * g x + (2 * d x * u x - u x ^ 2 - 2 * (f x - f a) ^ 2 - 2 * -a * (f x - f a) * u x) + 4 * (f x - f a) ^ 2 ≤ d x ^ 2
    have:a*(f x-f a)*(g x-u x)=g x*u x := by linear_combination a*g x*q x-a*u x*p x+2*g x*u x*A
    nlinarith [sq_nonneg (d x-g x-u x)]
  --> this : 0 + 0 + 4 * ∫ (x : ℝ), (f x - f a) ^ 2 ∂γ ≤ ∫ (x : ℝ), d x ^ 2 ∂γ
  rw [vrc γ h] at this
  --> this : 0 + 0 + 4 * (vr γ f + (∫ (x : ℝ), f x ∂γ - f a) ^ 2) ≤ ∫ (x : ℝ), d x ^ 2 ∂γ
  rw [integral_const_mul]; /-> ⊢ vr γ f ≤ 1 / 4 * ∫ (a : ℝ), d a ^ 2 ∂γ -/ nlinarith [sq_nonneg ((∫ x,f x ∂γ)-f a)]
abbrev Y := Fin 4→ℝ
abbrev Γ : Measure Y := .pi fun _=>γ
def rf (i:Fin 4) (x:Y) : Y := fun j=>(if j=i then -1 else 1)*x j
@[fun_prop] lemma rfc (i) : Continuous (rf i) := by unfold rf; /-> ⊢ Continuous fun x j => (if j = i then -1 else 1) * x j -/ fun_prop
lemma rfu (i j x t) : rf i (update x j t)=update (rf i x) j ((if j=i then -1 else 1)*t) := by
  ext k; simp only [rf,update_apply]; /-> k : Fin 4  ⊢ ((if k = i then -1 else 1) * if k = j then t else x k) = if k = j then (if j = i then -1 else 1) * t else (if k = i then -1 else 1) * x k -/ grind
lemma rfs (i x t) : rf i (update x i t)=update x i (-t) := by
  ext k; simp only [rf,update_apply]; /-> k : Fin 4  ⊢ ((if k = i then -1 else 1) * if k = i then t else x k) = if k = i then -t else x k -/ grind
lemma rfi (i) {f:Y→ℝ} (h:Bd f) : HI Γ (fun x=>f (rf i x)) (∫ x,f x ∂Γ) := by
  have n:MeasurePreserving (fun x:ℝ=> -x) γ γ := ⟨measurable_neg,by
    --> ⊢ Measure.map (fun x => -x) γ = γ
    refine Measure.ext_of_lintegral _ fun f m=>?_
    --> h : Bd f✝;  f : ℝ → ENNReal;  m : Measurable f
    --> ⊢ ∫⁻ (a : ℝ), f a ∂Measure.map (fun x => -x) γ = ∫⁻ (a : ℝ), f a ∂γ
    rw [lintegral_map m measurable_neg,γ,wd,lintegral_withDensity_eq_lintegral_mul _ (by fun_prop) (by fun_prop),lintegral_withDensity_eq_lintegral_mul _ (by fun_prop) m,←lintegral_neg_eq_self]
    --> ⊢ ∫⁻ (x : ℝ), ((fun x => ENNReal.ofReal (gw x)) * fun a => f (-a)) (-x) = ∫⁻ (a : ℝ), ((fun x => ENNReal.ofReal (gw x)) * f) a
    simp [gw]⟩
  have m:MeasurePreserving (rf i) Γ Γ := measurePreserving_pi _ _ (f:=fun j (t:ℝ)=>(if j=i then -1 else 1)*t) fun j=>by
    --> j : Fin 4  ⊢ MeasurePreserving (fun t => (if j = i then -1 else 1) * t) γ γ
    split_ifs
    --> h✝ : j = i  ⊢ MeasurePreserving (fun t => -1 * t) γ γ
    · simpa using n
    --> h✝ : ¬j = i  ⊢ MeasurePreserving (fun t => 1 * t) γ γ
    · simp only [one_mul]; /-> ⊢ MeasurePreserving (fun t => t) γ γ -/ exact .id _
  exact ⟨((h.o (rf i)).i Γ).1,by rw [←integral_map m.aemeasurable h.1.aestronglyMeasurable,m.map_eq]⟩
lemma sect (s:Finset (Fin 4)) (f:Y→ℝ) (d:Fin 4→Y→ℝ) (h:Bd f) (k:∀ i,Bd (d i))
    (l:∀ i x t,HasDerivAt (fun t=>f (update x i t)) (d i (update x i t)) t) (e:∀ x,f (-x)=f x) (z:∫ x,f x ∂Γ=0)
    (p:∀ i∉s,(∀ x,f (rf i x)=f x)∨∀ x,f (rf i x)= -f x) : 4*∫ x,f x^2 ∂Γ≤∑ i,∫ x,d i x^2 ∂Γ := by
  induction s using Finset.induction generalizing f d with
  | empty =>
    --> p : ∀ i ∉ ∅, (∀ (x : Y), f (rf i x) = f x) ∨ ∀ (x : Y), f (rf i x) = -f x
    by_cases a:∀ i x,f (rf i x)=f x
    --> a : ∀ (i : Fin 4) (x : Y), f (rf i x) = f x
    · have:=tens γ 4 f (fun i x=>1/4*d i x^2) h (fun i=>(((k i).sq.cm _).i _).1) fun i x _=>even1 (h.o (fun t=>update x i t)) ((k i).o (fun t=>update x i t)) (l i x) fun t=>by rw [←rfs,a]
      --> this : vr (Measure.pi fun x => γ) f ≤ ∑ i, ∫ (x : Fin 4 → ℝ), 1 / 4 * d i x ^ 2 ∂Measure.pi fun x => γ
      simp only [vr,z,integral_const_mul,←Finset.mul_sum] at this; /-> this : (∫ (x : Fin 4 → ℝ), f x ^ 2 ∂Measure.pi fun x => γ) - 0 ^ 2 ≤ 1 / 4 * ∑ i, ∫ (a : Fin 4 → ℝ), d i a ^ 2 ∂Measure.pi fun x => γ -/ linarith
    --> a : ¬∀ (i : Fin 4) (x : Y), f (rf i x) = f x
    have o(i)(n:¬∀ x,f (rf i x)=f x):2*∫ x,f x^2 ∂Γ≤∫ x,d i x^2 ∂Γ := by
      have q:=(p i (by simp)).resolve_left n
      --> q : ∀ (x : Y), f (rf i x) = -f x
      rw [←sub_nonneg,←integral_const_mul,←integral_sub ((k i).sq.i _).1 ((h.sq.cm 2).i _).1]
      --> ⊢ 0 ≤ ∫ (a : Y), d i a ^ 2 - 2 * f a ^ 2 ∂Γ
      have m:=(measurePreserving_piFinSuccAbove (fun _:Fin 4=>γ) i).symm
      --> m : MeasurePreserving (⇑(MeasurableEquiv.piFinSuccAbove (fun x => ℝ) i).symm) (γ.prod (Measure.pi fun j => γ)) (Measure.pi fun x => γ)
      rw [←m.integral_comp',integral_prod_symm _ (by exact m.integrable_comp_of_integrable (((k i).sq.sub (h.sq.cm 2)).i Γ).1)]
      --> ⊢ 0 ≤ ∫ (y : Fin 3 → ℝ), ∫ (x : ℝ), d i ((MeasurableEquiv.piFinSuccAbove (fun x => ℝ) i).symm (x, y)) ^ 2 - 2 * f ((MeasurableEquiv.piFinSuccAbove (fun x => ℝ) i).symm (x, y)) ^ 2 ∂γ ∂Measure.pi fun j => γ
      refine integral_nonneg fun y=>?_
      --> y : Fin 3 → ℝ
      --> ⊢ 0 y ≤ ∫ (x : ℝ), d i ((MeasurableEquiv.piFinSuccAbove (fun x => ℝ) i).symm (x, y)) ^ 2 - 2 * f ((MeasurableEquiv.piFinSuccAbove (fun x => ℝ) i).symm (x, y)) ^ 2 ∂γ
      let x:Y:=i.insertNth 0 y
      have:=odd1 (h.o (fun t=>update x i t)) ((k i).o (fun t=>update x i t)) (l i x) (by have:=q (update x i 0); rw [rfs,neg_zero] at this; /-> this : f (update x i 0) = -f (update x i 0)  ⊢ f (update x i 0) = 0 -/ linarith)
      --> this : 0 ≤ ∫ (x_1 : ℝ), d i (update x i x_1) ^ 2 - 2 * f (update x i x_1) ^ 2 ∂γ
      simp only [x,Fin.update_insertNth] at this; /-> this : 0 ≤ ∫ (x : ℝ), d i (i.insertNth x y) ^ 2 - 2 * f (i.insertNth x y) ^ 2 ∂γ -/ exact this
    obtain ⟨i,a⟩:=not_forall.1 a
    --> i : Fin 4;  a : ¬∀ (x : Y), f (rf i x) = f x
    obtain ⟨j,n,b⟩:∃ j,j≠i∧¬∀ x,f (rf j x)=f x := by
      by_contra! c
      --> c : ∀ (j : Fin 4), j ≠ i → ∀ (x : Y), f (rf j x) = f x  ⊢ False
      refine a fun x=>?_
      --> x : Y  ⊢ f (rf i x) = f x
      have:rf i x=rf (i+1) (rf (i+2) (rf (i+3) (-x))) := by ext j; /-> j : Fin 4  ⊢ rf i x j = rf (i + 1) (rf (i + 2) (rf (i + 3) (-x))) j -/ fin_cases i <;> fin_cases j <;> simp [rf]
      rw [this,c _ (by omega),c _ (by omega),c _ (by omega),e]
    have:=Finset.add_le_sum (f:=fun i=>∫ x,d i x^2 ∂Γ) (fun _ _=>integral_nonneg fun _=>sq_nonneg _) (Finset.mem_univ j) (Finset.mem_univ i) n
    --> this : ∫ (x : Y), d j x ^ 2 ∂Γ + ∫ (x : Y), d i x ^ 2 ∂Γ ≤ ∑ k, ∫ (x : Y), d k x ^ 2 ∂Γ
    linarith [o i a,o j b]
  | insert i s _ ih =>
    --> i : Fin 4;  a✝ : i ∉ s
    --> ih : ∀ (f : Y → ℝ) (d : Fin 4 → Y → ℝ), Bd f → (∀ (i : Fin 4), Bd (d i)) → (∀ (i : Fin 4) (x : Fin 4 → ℝ) (t : ℝ), HasDerivAt (fun t => f (update x i t)) (d i (update x i t)) t) → (∀ (x : Y), f (-x) = f x) → ∫ (x : Y), f x ∂Γ = 0 → (∀ i ∉ s, (∀ (x : Y), f (rf i x) = f x) ∨ ∀ (x : Y), f (rf i x) = -f x) → 4 * ∫ (x : Y), f x ^ 2 ∂Γ ≤ ∑ i, ∫ (x : Y), d i x ^ 2 ∂Γ
    --> p : ∀ i_1 ∉ insert i s, (∀ (x : Y), f (rf i_1 x) = f x) ∨ ∀ (x : Y), f (rf i_1 x) = -f x
    let σ(j:Fin 4):ℝ:=if j=i then -1 else 1
    have A(c:ℝ)(hc:c=1∨c= -1):=ih (fun x=>f x+c*f (rf i x)) (fun j x=>d j x+c*σ j*d j (rf i x)) (h.add ((h.o (rf i)).cm c)) (fun j=>(k j).add (((k j).o (rf i)).cm _))
      (fun j x t=>by
        --> c : ℝ;  hc : c = 1 ∨ c = -1;  j : Fin 4;  x : Fin 4 → ℝ;  t : ℝ
        --> ⊢ HasDerivAt (fun t => f (update x j t) + c * f (rf i (update x j t))) (d j (update x j t) + c * σ j * d j (rf i (update x j t))) t
        simp only [rfu]
        --> ⊢ HasDerivAt (fun t => f (update x j t) + c * f (update (rf i x) j ((if j = i then -1 else 1) * t))) (d j (update x j t) + c * σ j * d j (update (rf i x) j ((if j = i then -1 else 1) * t))) t
        exact ((l j x t).fun_add (((l j (rf i x) _).comp t ((hasDerivAt_id' t).const_mul (σ j))).const_mul c)).congr_deriv (by simp only [σ]; /-> ⊢ d j (update x j t) + c * (… * ((if j = i then -1 else 1) * 1)) = d j (update x j t) + (c * if j = i then -1 else 1) * d j (update (rf i x) j ((if j = i then -1 else 1) * t)) -/ ring))
      (fun x=>by rw [show rf i (-x)= -rf i x by ext j; exact mul_neg _ _,e,e])
      (by simpa [z] using ((h.i Γ).add ((rfi i h).cm c)).2)
      (fun j n=>by
        --> c : ℝ;  hc : c = 1 ∨ c = -1;  j : Fin 4;  n : j ∉ s
        --> ⊢ (∀ (x : Y), f (rf j x) + c * f (rf i (rf j x)) = f x + c * f (rf i x)) ∨ ∀ (x : Y), f (rf j x) + c * f (rf i (rf j x)) = -(f x + c * f (rf i x))
        by_cases q:j=i
        --> q : j = i
        · have r(x):rf i (rf i x)=x := by ext j; simp only [rf]; /-> n : j✝ ∉ s;  q : j✝ = i  ⊢ (if j = i then -1 else 1) * ((if j = i then -1 else 1) * x j) = x j -/ split_ifs <;> ring
          rcases hc with rfl|rfl
          --> ⊢ (∀ (x : Y), f (rf j x) + 1 * f (rf i (rf j x)) = f x + 1 * f (rf i x)) ∨ ∀ (x : Y), f (rf j x) + 1 * f (rf i (rf j x)) = -(f x + 1 * f (rf i x))
          · left; intro x; rw [q,r]; /-> x : Y  ⊢ f (rf i x) + 1 * f x = f x + 1 * f (rf i x) -/ ring
          --> ⊢ (∀ (x : Y), f (rf j x) + -1 * f (rf i (rf j x)) = f x + -1 * f (rf i x)) ∨ ∀ (x : Y), f (rf j x) + -1 * f (rf i (rf j x)) = -(f x + -1 * f (rf i x))
          · right; intro x; rw [q,r]; /-> x : Y  ⊢ f (rf i x) + -1 * f x = -(f x + -1 * f (rf i x)) -/ ring
        --> q : ¬j = i
        have r(x):rf i (rf j x)=rf j (rf i x) := by ext k; simp only [rf]; /-> k : Fin 4  ⊢ (if k = i then -1 else 1) * ((if k = j then -1 else 1) * x k) = (if k = j then -1 else 1) * ((if k = i then -1 else 1) * x k) -/ ring
        refine (p j (by simp [q,n])).imp ?_ ?_ <;> intro w x <;> rw [r,w,w] <;> ring)
    --> A : ∀ (c : ℝ), c = 1 ∨ c = -1 → 4 * ∫ (x : Y), (f x + c * f (rf i x)) ^ 2 ∂Γ ≤ ∑ i_1, ∫ (x : Y), (d i_1 x + c * σ i_1 * d i_1 (rf i x)) ^ 2 ∂Γ
    have P(g:Y→ℝ)(b:Bd g)(c:ℝ)(hc:c^2=1):(∫ x,(g x+c*g (rf i x))^2 ∂Γ)+(∫ x,(g x+ -c*g (rf i x))^2 ∂Γ)=4*∫ x,g x^2 ∂Γ := by
      have u(c):=(b.add ((b.o (rf i)).cm c)).sq.i Γ
      --> u : ∀ (c : ℝ), HI Γ (fun x => (g x + c * g (rf i x)) ^ 2) (∫ (x : Y), (g x + c * g (rf i x)) ^ 2 ∂Γ)
      rw [←((u c).add (u (-c))).2]
      --> ⊢ ∫ (x : Y), (fun x => (g x + c * g (rf i x)) ^ 2 + (g x + -c * g (rf i x)) ^ 2) x ∂Γ = 4 * ∫ (x : Y), g x ^ 2 ∂Γ
      exact ((((b.sq.i Γ).add (rfi i b.sq)).cm 2).eq (fun x=>by linear_combination -2*g (rf i x)^2*hc) (by ring)).2
    have:=add_le_add (A 1 (.inl rfl)) (A (-1) (.inr rfl))
    --> this : 4 * ∫ (x : Y), (f x + 1 * f (rf i x)) ^ 2 ∂Γ + 4 * ∫ (x : Y), (f x + -1 * f (rf i x)) ^ 2 ∂Γ ≤ ∑ i_1, ∫ (x : Y), (d i_1 x + 1 * σ i_1 * d i_1 (rf i x)) ^ 2 ∂Γ + ∑ i_1, ∫ (x : Y), (d i_1 x + -1 * σ i_1 * d i_1 (rf i x)) ^ 2 ∂Γ
    rw [←mul_add,P f h 1 (by simp),←Finset.sum_add_distrib] at this
    --> this : 4 * (4 * ∫ (x : Y), f x ^ 2 ∂Γ) ≤ ∑ x, (∫ (x_1 : Y), (d x x_1 + 1 * σ x * d x (rf i x_1)) ^ 2 ∂Γ + ∫ (x_1 : Y), (d x x_1 + -1 * σ x * d x (rf i x_1)) ^ 2 ∂Γ)
    simp only [one_mul,neg_one_mul,fun j=>P _ (k j) (σ j) (by simp [σ]),←Finset.mul_sum] at this
    --> this : 4 * (4 * ∫ (x : Y), f x ^ 2 ∂Γ) ≤ 4 * ∑ i, ∫ (x : Y), d i x ^ 2 ∂Γ
    linarith
def ρ (y:Y) := ∑ i,y i^2
lemma ρp (y) : 0≤ρ y := by unfold ρ; /-> ⊢ 0 ≤ ∑ i, y i ^ 2 -/ positivity
def KS (y:Y) : Space := !₂[2*(y 0*y 2-y 1*y 3),2*(y 1*y 2+y 0*y 3),y 0^2+y 1^2-y 2^2-y 3^2]
@[fun_prop] lemma KSs : ContDiff ℝ (⊤:ℕ∞) KS := by
  rw [contDiff_euclidean]; intro i; /-> i : Fin 3  ⊢ ContDiff ℝ ↑⊤ fun x => (KS x).ofLp i -/ fin_cases i <;> simp [KS] <;> fun_prop
@[fun_prop] lemma KSc : Continuous KS := KSs.continuous
lemma yt (i) : HasTemperateGrowth (fun y:Y=>y i) := (ContinuousLinearMap.proj i:Y→L[ℝ]ℝ).hasTemperateGrowth
lemma ρt : HasTemperateGrowth ρ := HasTemperateGrowth.sum fun i _=>(yt i).pow 2
@[fun_prop] lemma ρc : Continuous ρ := ρt.1.continuous
lemma ρb (y:Y) : ‖y‖^2≤ρ y := by
  rw [←le_sqrt (norm_nonneg _) (ρp y),pi_norm_le_iff_of_nonneg (sqrt_nonneg _)]
  --> ⊢ ∀ (i : Fin 4), ‖y i‖ ≤ √(ρ y)
  exact fun i=>abs_le_sqrt (Finset.single_le_sum (fun i _=>sq_nonneg (y i)) (Finset.mem_univ i))
lemma KSn (y) : ‖KS y‖=ρ y := by
  rw [←sq_eq_sq₀ (norm_nonneg _) (ρp y),EuclideanSpace.norm_sq_eq]; simp [KS,ρ,Fin.sum_univ_three,Fin.sum_univ_four]; /-> ⊢ (2 * (y 0 * y 2 - y 1 * y 3)) ^ 2 + (2 * (y 1 * y 2 + y 0 * y 3)) ^ 2 + (y 0 ^ 2 + y 1 ^ 2 - y 2 ^ 2 - y 3 ^ 2) ^ 2 = (y 0 ^ 2 + y 1 ^ 2 + y 2 ^ 2 + y 3 ^ 2) ^ 2 -/ ring
lemma rad (f:ℝ→ENNReal) (m:Measurable f) : ∫⁻ z:ℝ×ℝ,f (z.1^2+z.2^2)=.ofReal π*∫⁻ s in .Ioi 0,f s := …  -- left out, as it's proved elsewhere
lemma subs (f:ℝ→ENNReal) {q:ℝ} (h:0<q) : ∫⁻ s in .Ioi 0,.ofReal (1+q/s^2)*f (s-q/s)=∫⁻ t,f t := by
  have im:(fun s=>s-q/s) '' .Ioi 0=.univ := Set.eq_univ_of_forall fun t=>by
    --> t : ℝ  ⊢ t ∈ (fun s => s - q / s) '' Set.Ioi 0
    have a:=sq_sqrt (show 0≤t^2+4*q by positivity)
    --> a : √(t ^ 2 + 4 * q) ^ 2 = t ^ 2 + 4 * q
    have b:=sqrt_nonneg (t^2+4*q)
    --> b : 0 ≤ √(t ^ 2 + 4 * q)
    generalize √(t^2+4*q)=r at a b
    --> r : ℝ;  a : r ^ 2 = t ^ 2 + 4 * q;  b : 0 ≤ r
    have:0<t+r := by nlinarith
    exact ⟨(t+r)/2,half_pos this,by field_simp; /-> ⊢ (t + r) ^ 2 - 2 ^ 2 * q = t * (t + r) * 2 -/ linarith⟩
  rw [←setLIntegral_univ f,←im,lintegral_image_eq_lintegral_abs_deriv_mul (f':=fun s=>1+q/s^2) measurableSet_Ioi]
  --> ⊢ … = ∫⁻ (x : ℝ) in Set.Ioi 0, ENNReal.ofReal |1 + q / x ^ 2| * f (x - q / x)
  · congr 1; ext s; /-> s : ℝ  ⊢ ENNReal.ofReal (1 + q / s ^ 2) * f (s - q / s) = ENNReal.ofReal |1 + q / s ^ 2| * f (s - q / s) -/ rw [abs_of_pos (by positivity)]
  --> ⊢ ∀ x ∈ Set.Ioi 0, HasDerivWithinAt (fun s => s - q / s) (1 + q / x ^ 2) (Set.Ioi 0) x
  · exact fun s k=>(((hasDerivAt_id' s).fun_sub ((hasDerivAt_const s q).fun_div (hasDerivAt_id' s) (ne_of_gt k))).congr_deriv (by ring)).hasDerivWithinAt
  --> ⊢ Set.InjOn (fun s => s - q / s) (Set.Ioi 0)
  · exact StrictMonoOn.injOn fun x (a:0<x) y b c=>sub_lt_sub c (div_lt_div_of_pos_left h a c)
lemma ae2 : ∀ᵐ z:ℝ×ℝ,0<z.1^2+z.2^2 := by
  filter_upwards [(Measure.quasiMeasurePreserving_fst (μ:=(volume:Measure ℝ)) (ν:=(volume:Measure ℝ))).ae (Measure.ae_ne volume 0)] with z h
  --> z : ℝ × ℝ;  h : z.1 ≠ 0
  positivity
lemma lcons {A:Type} [MeasureSpace A] [SigmaFinite (volume:Measure A)] {n} (f:(Fin (n+1)→A)→ENNReal) (h:Measurable f) : ∫⁻ x,f x=∫⁻ a,∫⁻ y,f (Matrix.vecCons a y) := by
  have m:=(volume_preserving_piFinSuccAbove (fun _:Fin (n+1)=>A) 0).symm
  --> m : MeasurePreserving (⇑(MeasurableEquiv.piFinSuccAbove (fun x => A) 0).symm) volume volume
  rw [←m.lintegral_comp h,Measure.volume_eq_prod,lintegral_prod _ (by exact (h.comp m.measurable).aemeasurable)]
  --> ⊢ ∫⁻ (x : A) (y : Fin n → A), f ((MeasurableEquiv.piFinSuccAbove (fun x => A) 0).symm (x, y)) = …
  simp [MeasurableEquiv.piFinSuccAbove,Fin.consEquiv,Matrix.vecCons]
lemma lnil (f:(Fin 0→ℝ)→ENNReal) : ∫⁻ x,f x=f ![] := by
  rw [volume_pi,Measure.pi_of_empty _ ![],lintegral_dirac]
lemma ltwo {n} (f:(Fin (n+2)→ℝ)→ENNReal) (h:Measurable f) : ∫⁻ x,f x=∫⁻ z:ℝ×ℝ,∫⁻ y,f (Matrix.vecCons z.1 (Matrix.vecCons z.2 y)) := by
  rw [lcons f h,Measure.volume_eq_prod,lintegral_prod]
  --> ⊢ ∫⁻ (a : ℝ) (y : Fin (n + 1) → ℝ), f (Matrix.vecCons a y) = ∫⁻ (x : ℝ) (y : ℝ) (y_1 : Fin n → ℝ), f (Matrix.vecCons (x, y).1 (Matrix.vecCons (x, y).2 y_1))
  · exact lintegral_congr fun a=>lcons _ (h.comp (Continuous.measurable (by fun_prop)))
  --> ⊢ AEMeasurable (fun z => ∫⁻ (y : Fin n → ℝ), f (Matrix.vecCons z.1 (Matrix.vecCons z.2 y))) (volume.prod volume)
  · exact (Measurable.lintegral_prod_right' (f:=fun p:(ℝ×ℝ)×(Fin n→ℝ)=>f (Matrix.vecCons p.1.1 (Matrix.vecCons p.1.2 p.2))) (h.comp (Continuous.measurable (by fun_prop)))).aemeasurable
lemma hopf : (wd fun y=>4*ρ y).map KS=ENNReal.ofReal π•volume := by
  refine Measure.ext_of_lintegral _ fun f m=>?_
  --> f : Space → ENNReal;  m : Measurable f
  --> ⊢ ∫⁻ (a : Space), f a ∂Measure.map KS (wd fun y => 4 * ρ y) = ∫⁻ (a : Space), f a ∂ENNReal.ofReal π • volume
  let F(p:(ℝ×ℝ)×ℝ):=f !₂[p.1.1,p.1.2,p.2]
  have M:Measurable F:=m.comp (Continuous.measurable (by fun_prop))
  let G(u:ℝ×ℝ)(s:ℝ):=ENNReal.ofReal (1+(u.1^2+u.2^2)/4/s^2)*F (u,s-(u.1^2+u.2^2)/4/s)
  rw [lintegral_map m KSc.measurable,wd,lintegral_withDensity_eq_lintegral_mul _ (by fun_prop) (by fun_prop),ltwo _ (by fun_prop)]
  --> ⊢ ∫⁻ (z : ℝ × ℝ) (y : Fin 2 → ℝ), ((fun x => ENNReal.ofReal (4 * ρ x)) * fun a => f (KS a)) (Matrix.vecCons z.1 (Matrix.vecCons z.2 y)) = …
  trans ∫⁻ z:ℝ×ℝ,∫⁻ u,G u (z.1^2+z.2^2)
  --> ⊢ … = ∫⁻ (z : ℝ × ℝ) (u : ℝ × ℝ), G u (z.1 ^ 2 + z.2 ^ 2)
  · apply lintegral_congr_ae
    --> ⊢ (fun a => ∫⁻ (y : Fin 2 → ℝ), … (Matrix.vecCons a.1 (Matrix.vecCons a.2 y))) =ᵐ[volume] fun a => ∫⁻ (u : ℝ × ℝ), G u (a.1 ^ 2 + a.2 ^ 2)
    filter_upwards [ae2] with ⟨a,b⟩ h
    --> a b : ℝ;  h : 0 < (a, b).1 ^ 2 + (a, b).2 ^ 2
    --> ⊢ ∫⁻ (y : Fin 2 → ℝ), … (Matrix.vecCons (a, b).1 (Matrix.vecCons (a, b).2 y)) = ∫⁻ (u : ℝ × ℝ), G u ((a, b).1 ^ 2 + (a, b).2 ^ 2)
    dsimp only [Pi.mul_apply] at h ⊢
    --> h : 0 < a ^ 2 + b ^ 2
    --> ⊢ ∫⁻ (y : Fin 2 → ℝ), ENNReal.ofReal (4 * ρ (Matrix.vecCons a (Matrix.vecCons b y))) * f (KS (Matrix.vecCons a (Matrix.vecCons b y))) = ∫⁻ (u : ℝ × ℝ), G u (a ^ 2 + b ^ 2)
    rw [ltwo _ (by fun_prop)]
    --> ⊢ ∫⁻ (z : ℝ × ℝ) (y : Fin 0 → ℝ), ENNReal.ofReal (4 * ρ (Matrix.vecCons a (Matrix.vecCons b (Matrix.vecCons z.1 (Matrix.vecCons z.2 y))))) * f (KS (Matrix.vecCons a (Matrix.vecCons b (Matrix.vecCons z.1 (Matrix.vecCons z.2 y))))) = ∫⁻ (u : ℝ × ℝ), G u (a ^ 2 + b ^ 2)
    let L:=Matrix.toLin (.finTwoProd ℝ) (.finTwoProd ℝ) !![2*a,-2*b;2*b,2*a]
    have d:L.det=4*(a^2+b^2) := by simp only [L,LinearMap.det_toLin,Matrix.det_fin_two_of]; /-> ⊢ 2 * a * (2 * a) - -2 * b * (2 * b) = 4 * (a ^ 2 + b ^ 2) -/ ring
    have e:=lintegral_map (μ:=volume) (f:=fun u=>G u (a^2+b^2)) (by simp only [G]; fun_prop) L.continuous_of_finiteDimensional.measurable
    --> e : ∫⁻ (a_1 : ℝ × ℝ), G a_1 (a ^ 2 + b ^ 2) ∂Measure.map (⇑L) volume = ∫⁻ (a_1 : ℝ × ℝ), G (L a_1) (a ^ 2 + b ^ 2)
    have p:0<L.det := by linarith
    rw [Measure.map_linearMap_addHaar_eq_smul_addHaar _ p.ne',lintegral_smul_measure,abs_of_pos (inv_pos.2 p),smul_eq_mul] at e
    --> e : ENNReal.ofReal (LinearMap.det L)⁻¹ * ∫⁻ (a_1 : ℝ × ℝ), G a_1 (a ^ 2 + b ^ 2) ∂volume = …
    have e:=congrArg (ENNReal.ofReal L.det*·) e
    --> e : ENNReal.ofReal (LinearMap.det L) * (ENNReal.ofReal (LinearMap.det L)⁻¹ * …) = ENNReal.ofReal (LinearMap.det L) * …
    rw [←mul_assoc,←ENNReal.ofReal_mul p.le,mul_inv_cancel₀ p.ne',ENNReal.ofReal_one,one_mul,←lintegral_const_mul' _ _ (by simp)] at e
    --> e : … = ∫⁻ (a_1 : ℝ × ℝ), ENNReal.ofReal (LinearMap.det L) * G (L a_1) (a ^ 2 + b ^ 2)
    rw [e]; refine lintegral_congr fun w=>?_
    --> w : ℝ × ℝ
    --> ⊢ ∫⁻ (y : Fin 0 → ℝ), ENNReal.ofReal (4 * ρ (Matrix.vecCons a (Matrix.vecCons b (Matrix.vecCons w.1 (Matrix.vecCons w.2 y))))) * f (KS (Matrix.vecCons a (Matrix.vecCons b (Matrix.vecCons w.1 (Matrix.vecCons w.2 y))))) = ENNReal.ofReal (LinearMap.det L) * G (L w) (a ^ 2 + b ^ 2)
    rw [lnil]; simp only [G,F]; rw [←mul_assoc,←ENNReal.ofReal_mul p.le,d]
    --> ⊢ ENNReal.ofReal (4 * ρ ![a, b, w.1, w.2]) * f (KS ![a, b, w.1, w.2]) = ENNReal.ofReal (4 * (a ^ 2 + b ^ 2) * (1 + ((L w).1 ^ 2 + (L w).2 ^ 2) / 4 / (a ^ 2 + b ^ 2) ^ 2)) * f !₂[(L w).1, (L w).2, a ^ 2 + b ^ 2 - ((L w).1 ^ 2 + (L w).2 ^ 2) / 4 / (a ^ 2 + b ^ 2)]
    simp only [L,Matrix.toLin_finTwoProd_apply]
    --> ⊢ … = ENNReal.ofReal (4 * (a ^ 2 + b ^ 2) * (1 + ((2 * a * w.1 + -2 * b * w.2) ^ 2 + (2 * b * w.1 + 2 * a * w.2) ^ 2) / 4 / (a ^ 2 + b ^ 2) ^ 2)) * f !₂[2 * a * w.1 + -2 * b * w.2, 2 * b * w.1 + 2 * a * w.2, a ^ 2 + b ^ 2 - ((2 * a * w.1 + -2 * b * w.2) ^ 2 + (2 * b * w.1 + 2 * a * w.2) ^ 2) / 4 / (a ^ 2 + b ^ 2)]
    congr 2
    --> ⊢ 4 * ρ ![a, b, w.1, w.2] = 4 * (a ^ 2 + b ^ 2) * …
    · simp [ρ,Fin.sum_univ_four]; field_simp; /-> ⊢ 4 * (a ^ 2 + b ^ 2) * (a ^ 2 + b ^ 2 + w.1 ^ 2 + w.2 ^ 2) = 4 * (a ^ 2 + b ^ 2) ^ 2 + 2 ^ 2 * ((a * w.1 + -(b * w.2)) ^ 2 + (b * w.1 + a * w.2) ^ 2) -/ ring
    --> ⊢ KS ![a, b, w.1, w.2] = …
    · ext i; /-> i : Fin 3  ⊢ (KS ![a, b, w.1, w.2]).ofLp i = ….ofLp i -/ fin_cases i <;> simp [KS] <;> field_simp <;> ring
  --> ⊢ ∫⁻ (z : ℝ × ℝ) (u : ℝ × ℝ), G u (z.1 ^ 2 + z.2 ^ 2) = ∫⁻ (a : Space), f a ∂ENNReal.ofReal π • volume
  rw [lintegral_lintegral_swap (by simp only [G,uncurry_def]; fun_prop),lintegral_smul_measure,←(PiLp.volume_preserving_toLp (Fin 3)).lintegral_comp m,ltwo _ (by fun_prop),smul_eq_mul,←lintegral_const_mul' _ _ (by simp)]
  --> ⊢ ∫⁻ (y : ℝ × ℝ) (x : ℝ × ℝ), G y (x.1 ^ 2 + x.2 ^ 2) = ∫⁻ (a : ℝ × ℝ), ENNReal.ofReal π * ∫⁻ (y : Fin 1 → ℝ), f (WithLp.toLp 2 (Matrix.vecCons a.1 (Matrix.vecCons a.2 y)))
  apply lintegral_congr_ae
  --> ⊢ (fun a => ∫⁻ (x : ℝ × ℝ), G a (x.1 ^ 2 + x.2 ^ 2)) =ᵐ[volume] fun a => …
  filter_upwards [ae2] with u h
  --> u : ℝ × ℝ;  h : 0 < u.1 ^ 2 + u.2 ^ 2
  --> ⊢ ∫⁻ (x : ℝ × ℝ), G u (x.1 ^ 2 + x.2 ^ 2) = ENNReal.ofReal π * ∫⁻ (y : Fin 1 → ℝ), f (WithLp.toLp 2 (Matrix.vecCons u.1 (Matrix.vecCons u.2 y)))
  rw [rad (G u) (by simp only [G]; fun_prop),lcons _ (by exact m.comp (Continuous.measurable (by fun_prop)))]
  --> ⊢ ENNReal.ofReal π * ∫⁻ (s : ℝ) in Set.Ioi 0, G u s = ENNReal.ofReal π * ∫⁻ (a : ℝ) (y : Fin 0 → ℝ), f (WithLp.toLp 2 (Matrix.vecCons u.1 (Matrix.vecCons u.2 (Matrix.vecCons a y))))
  simp only [lnil]; congr 1
  --> ⊢ ∫⁻ (s : ℝ) in Set.Ioi 0, G u s = ∫⁻ (a : ℝ), f !₂[u.1, u.2, a]
  exact subs (fun t=>F (u,t)) (by positivity)
def ee (k:Fin 3) : Space := EuclideanSpace.single k 1
lemma Dup {A:Type} [NormedAddCommGroup A] [NormedSpace ℝ A] {n} {f:(Fin n→A)→ℝ} (h:Differentiable ℝ f) (x i a v) : D v (fun a=>f (update x i a)) a=D (Pi.single i v) f (update x i a) := by
  apply Deq (h.comp fun a=>(hasFDerivAt_update x a).differentiableAt)
  --> ⊢ HasDerivAt (fun t => (f ∘ update x i) (a + t • v)) (D (Pi.single i v) f (update x i a)) 0
  have e(t:ℝ):update x i (a+t•v)=update x i a+t•(Pi.single i v:Fin n→A) := by ext j; /-> j : Fin n  ⊢ update x i (a + t • v) j = (update x i a + t • Pi.single i v) j -/ by_cases q:j=i <;> simp [q]
  simpa only [comp_def,e] using Dline h (Pi.single i v) (update x i a)
lemma ρl (y:Y) (i) : HasDerivAt (fun t:ℝ=>ρ (y+t•Pi.single i 1)) (2*y i) 0 :=
  (HasDerivAt.fun_sum (u:=.univ) fun j _=>(((hasDerivAt_id' (0:ℝ)).mul_const ((Pi.single i 1:Y) j)).const_add (y j)).fun_pow 2).congr_deriv (by simp [Pi.single_apply])
lemma osc {U:Y→ℝ} (s:ContDiff ℝ (⊤:ℕ∞) U) (k:HasCompactSupport U) (e:∀ y,U (-y)=U y) : ∃ c,0≤∫ y,(∑ i,D (Pi.single i 1) U y^2)-8*U y^2+4*ρ y*U y^2-3*ρ y*(U y-c*exp (-ρ y))^2 := by
  have co:∃ e>0,∀ y,e*‖y‖^2≤ρ y:=⟨1,one_pos,by simpa using ρb⟩
  have u:=nic ρt co s k
  --> u : Ni U
  have a:Ni fun y=>U y*exp (1/2*ρ y):=nic ρt co (s.mul (contDiff_const.mul ρt.1).exp) k.mul_right
  have b:Ni fun y=>exp (-(1/2*ρ y)):=.base ((HasTemperateGrowth.const _).mul ρt) ⟨1/2,by simp,fun y=>by linarith [ρb y]⟩
  obtain ⟨c,z⟩:∃ c,∫ y,U y*exp (1/2*ρ y)+c*exp (-(1/2*ρ y)) ∂Γ=0 := by
    refine ⟨-(∫ y,U y*exp (1/2*ρ y) ∂Γ)/∫ y,exp (-(1/2*ρ y)) ∂Γ,?_⟩
    --> ⊢ ∫ (y : Y), U y * rexp (1 / 2 * ρ y) + ((-∫ (y : Y), U y * rexp (1 / 2 * ρ y) ∂Γ) / ∫ (y : Y), rexp (-(1 / 2 * ρ y)) ∂Γ) * rexp (-(1 / 2 * ρ y)) ∂Γ = 0
    rw [((a.b.i Γ).add ((b.b.i Γ).cm _)).2,div_mul_cancel₀ _ (integral_exp_pos (b.b.i Γ).1).ne']; /-> ⊢ ∫ (x : Y), U x * rexp (1 / 2 * ρ x) ∂Γ + -∫ (y : Y), U y * rexp (1 / 2 * ρ y) ∂Γ = 0 -/ ring
  let G(y):=U y*exp (1/2*ρ y)+c*exp (-(1/2*ρ y))
  have g:Ni G:=a.add (b.cm c)
  have P:=sect .univ G (fun i=>D (Pi.single i 1) G) g.b (fun i=>(g.d _).b) (fun i x t=>(g.df _).hasFDerivAt.comp_hasDerivAt t (hasDerivAt_update x i t)) (by simp [G,e,ρ]) z (by simp)
  --> P : 4 * ∫ (x : Y), G x ^ 2 ∂Γ ≤ ∑ i, ∫ (x : Y), D (Pi.single i 1) G x ^ 2 ∂Γ
  have w:=Ni.base ρt co
  --> w : Ni fun x => rexp (-ρ x)
  have W(f:Y→ℝ):∫ y,f y ∂Γ=(√π)⁻¹^4*∫ y,exp (-ρ y)*f y := by
    rw [Γ,wdpi gwi gwp,wdi (by fun_prop) fun _=>Finset.prod_nonneg fun _ _=>gwp _,←integral_const_mul]
    --> ⊢ ∫ (x : Y), (∏ i, gw (x i)) * f x = ∫ (a : Y), (√π)⁻¹ ^ 4 * (rexp (-ρ a) * f a)
    congr 1; ext y; simp only [gw,ρ,Fin.sum_univ_four,Fin.prod_univ_four,neg_add,exp_add]; /-> y : Y  ⊢ (√π)⁻¹ * rexp (-y 0 ^ 2) * ((√π)⁻¹ * rexp (-y 1 ^ 2)) * ((√π)⁻¹ * rexp (-y 2 ^ 2)) * ((√π)⁻¹ * rexp (-y 3 ^ 2)) * f y = (√π)⁻¹ ^ 4 * (rexp (-y 0 ^ 2) * rexp (-y 1 ^ 2) * rexp (-y 2 ^ 2) * rexp (-y 3 ^ 2) * f y) -/ ring
  simp only [W,←Finset.mul_sum] at P
  --> P : 4 * ((√π)⁻¹ ^ 4 * ∫ (y : Y), rexp (-ρ y) * G y ^ 2) ≤ (√π)⁻¹ ^ 4 * ∑ i, ∫ (y : Y), rexp (-ρ y) * D (Pi.single i 1) G y ^ 2
  rw [mul_left_comm] at P
  --> P : (√π)⁻¹ ^ 4 * (4 * ∫ (y : Y), rexp (-ρ y) * G y ^ 2) ≤ …
  have P:=le_of_mul_le_mul_left P (by positivity)
  --> P : 4 * ∫ (y : Y), rexp (-ρ y) * G y ^ 2 ≤ ∑ i, ∫ (y : Y), rexp (-ρ y) * D (Pi.single i 1) G y ^ 2
  let F(i)(y:Y):=y i*(2*U y^2+ -1*(U y+c*exp (-ρ y))^2)
  have f(i):Ni (F i):=((u.sq.cm 2).add ((u.add (w.cm c)).sq.cm _)).tm (yt i)
  use -c
  --> ⊢ 0 ≤ ∫ (y : Fin 4 → ℝ), … - 3 * ρ y * (U y - -c * rexp (-ρ y)) ^ 2
  rw [(((HI.su fun i=>hi (w.mul (g.d (Pi.single i 1)).sq).i).add ((hi (w.mul g.sq).i).cm (-4))).add ((HI.su fun i=>⟨((f i).d (Pi.single i 1)).i,(f i).z _⟩).cm (-1))).un]
  --> ⊢ 0 ≤ ((∑ i, ∫ (x : Y), rexp (-ρ x) * D (Pi.single i 1) G x ^ 2) + -4 * ∫ (x : Y), rexp (-ρ x) * G x ^ 2) + -1 * ∑ i, 0
  · simp only [Finset.sum_const_zero]; /-> ⊢ 0 ≤ … + -1 * 0 -/ linarith
  --> ⊢ ∀ (x : Y), ∑ i, D (Pi.single i 1) U x ^ 2 - 8 * U x ^ 2 + 4 * ρ x * U x ^ 2 - 3 * ρ x * (U x - -c * rexp (-ρ x)) ^ 2 = ∑ i, rexp (-ρ x) * D (Pi.single i 1) G x ^ 2 + -4 * (rexp (-ρ x) * G x ^ 2) + -1 * ∑ i, D (Pi.single i 1) (F i) x
  intro y
  --> y : Y
  --> ⊢ ∑ i, D (Pi.single i 1) U y ^ 2 - 8 * U y ^ 2 + 4 * ρ y * U y ^ 2 - 3 * ρ y * (U y - -c * rexp (-ρ y)) ^ 2 = ∑ i, rexp (-ρ y) * D (Pi.single i 1) G y ^ 2 + -4 * (rexp (-ρ y) * G y ^ 2) + -1 * ∑ i, D (Pi.single i 1) (F i) y
  have l(i):=Dline u.df (Pi.single i 1) y
  --> l : ∀ (i : Fin 4), HasDerivAt (fun t => U (y + t • Pi.single i 1)) (D (Pi.single i 1) U y) 0
  have A(i):=Deq g.df (((l i).fun_mul ((ρl y i).const_mul (1/2)).exp).fun_add (((ρl y i).const_mul (1/2)).fun_neg.exp.const_mul c))
  --> A : ∀ (i : Fin 4), D (Pi.single i 1) G y = D (Pi.single i 1) U y * rexp (1 / 2 * ρ (y + 0 • Pi.single i 1)) + U (y + 0 • Pi.single i 1) * (rexp (1 / 2 * ρ (y + 0 • Pi.single i 1)) * (1 / 2 * (2 * y i))) + c * (rexp (-(1 / 2 * ρ (y + 0 • Pi.single i 1))) * -(1 / 2 * (2 * y i)))
  have B(i):=Deq (v:=Pi.single i 1) (x:=y) (f i).df ((((hasDerivAt_id' (0:ℝ)).mul_const ((Pi.single i 1:Y) i)).const_add (y i)).fun_mul ((((l i).fun_pow 2).const_mul 2).fun_add ((((l i).fun_add ((ρl y i).fun_neg.exp.const_mul c)).fun_pow 2).const_mul (-1))))
  have E:exp (ρ y)=exp (1/2*ρ y)^2 := by rw [←exp_nat_mul]; congr 1; /-> ⊢ ρ y = ↑2 * (1 / 2 * ρ y) -/ ring
  simp only [A,B]; simp only [G,zero_smul,add_zero,exp_neg,E,Pi.single_eq_same]
  have p:=exp_pos (1/2*ρ y)
  --> p : 0 < rexp (1 / 2 * ρ y)  ⊢ (long)
  generalize exp (1/2*ρ y)=t at p
  --> t : ℝ;  p : 0 < t  ⊢ (long)
  norm_num only [ρ,Fin.sum_univ_four]; field_simp; ring
def hy (u:Space→ℝ) (x:Space) := 4/3*(∑ k,D (ee k) u x^2)-8/3*(‖x‖⁻¹*u x^2)+4/3*u x^2
lemma hyd {u:Space→ℝ} (s:ContDiff ℝ (⊤:ℕ∞) u) (k:HasCompactSupport u) : ∃ c,0≤∫ x,hy u x-(u x-c*exp (-‖x‖))^2 := by
  have K:HasCompactSupport fun y=>u (KS y) := by
    obtain ⟨R,p,h⟩:=k.exists_pos_le_norm
    --> R : ℝ;  p : 0 < R;  h : ∀ (x : Space), R ≤ ‖x‖ → u x = 0
    refine .intro (isCompact_closedBall 0 (R+1)) fun y n=>h _ ?_
    --> y : Y;  n : y ∉ Metric.closedBall 0 (R + 1)  ⊢ R ≤ ‖KS y‖
    simp only [mem_closedBall_zero_iff,not_le] at n
    --> n : R + 1 < ‖y‖
    rw [KSn]; /-> ⊢ R ≤ ρ y -/ nlinarith [ρb y]
  obtain ⟨c,h⟩:=osc (U:=fun y=>u (KS y)) (s.comp KSs) K (by simp [KS])
  --> c : ℝ
  --> h : 0 ≤ ∫ (y : Fin 4 → ℝ), ∑ i, D (Pi.single i 1) (fun y => u (KS y)) y ^ 2 - 8 * u (KS y) ^ 2 + 4 * ρ y * u (KS y) ^ 2 - 3 * ρ y * (u (KS y) - c * rexp (-ρ y)) ^ 2
  use c
  --> ⊢ 0 ≤ ∫ (x : Space), hy u x - (u x - c * rexp (-‖x‖)) ^ 2
  have m:Measurable fun x=>hy u x-(u x-c*exp (-‖x‖))^2 := by have:=s.continuous; unfold hy D; /-> this : Continuous u  ⊢ Measurable fun x => 4 / 3 * ∑ k, (fderiv ℝ u x) (ee k) ^ 2 - 8 / 3 * (‖x‖⁻¹ * u x ^ 2) + 4 / 3 * u x ^ 2 - (u x - c * rexp (-‖x‖)) ^ 2 -/ fun_prop
  have e:=integral_map (μ:=wd fun y=>4*ρ y) KSc.aemeasurable m.aestronglyMeasurable
  --> e : ∫ (y : Space), hy u y - (u y - c * rexp (-‖y‖)) ^ 2 ∂Measure.map KS (wd fun y => 4 * ρ y) = ∫ (x : Y), hy u (KS x) - (u (KS x) - c * rexp (-‖KS x‖)) ^ 2 ∂wd fun y => 4 * ρ y
  rw [hopf,integral_smul_measure,ENNReal.toReal_ofReal pi_pos.le,wdi (by fun_prop) (fun y=>by linarith [ρp y]),smul_eq_mul] at e
  --> e : π * ∫ (x : Space), hy u x - (u x - c * rexp (-‖x‖)) ^ 2 ∂volume = ∫ (x : Y), 4 * ρ x * (hy u (KS x) - (u (KS x) - c * rexp (-‖KS x‖)) ^ 2)
  refine nonneg_of_mul_nonneg_right ((mul_nonneg (show (0:ℝ)≤4/3 by norm_num) h).trans_eq ?_) pi_pos
  --> ⊢ 4 / 3 * ∫ (y : Fin 4 → ℝ), ∑ i, D (Pi.single i 1) (fun y => u (KS y)) y ^ 2 - 8 * u (KS y) ^ 2 + 4 * ρ y * u (KS y) ^ 2 - 3 * ρ y * (u (KS y) - c * rexp (-ρ y)) ^ 2 = π * …
  rw [e,←integral_const_mul]; apply integral_congr_ae
  --> ⊢ (fun a => 4 / 3 * (∑ i, D (Pi.single i 1) (fun y => u (KS y)) a ^ 2 - 8 * u (KS a) ^ 2 + 4 * ρ a * u (KS a) ^ 2 - 3 * ρ a * (u (KS a) - c * rexp (-ρ a)) ^ 2)) =ᵐ[volume] fun a => 4 * ρ a * (hy u (KS a) - (u (KS a) - c * rexp (-‖KS a‖)) ^ 2)
  filter_upwards [Measure.ae_ne volume (0:Y)] with y n
  --> y : Fin 4 → ℝ;  n : y ≠ 0
  --> ⊢ 4 / 3 * (∑ i, D (Pi.single i 1) (fun y => u (KS y)) y ^ 2 - 8 * u (KS y) ^ 2 + 4 * ρ y * u (KS y) ^ 2 - 3 * ρ y * (u (KS y) - c * rexp (-ρ y)) ^ 2) = 4 * ρ y * (hy u (KS y) - (u (KS y) - c * rexp (-‖KS y‖)) ^ 2)
  have p:0<ρ y:=lt_of_lt_of_le (by positivity) (ρb y)
  have d(v:Y):D v (fun y=>u (KS y)) y=∑ k,(KS (y+v)-KS y-KS v) k*D (ee k) u (KS y) := by
    let w:=∑ k,(KS (y+v)-KS y-KS v) k•ee k
    have e(t:ℝ):KS (y+t•v)=KS y+t•w+t^2•KS v := by
      ext i; /-> i : Fin 3  ⊢ (KS (y + t • v)).ofLp i = (KS y + t • w + t ^ 2 • KS v).ofLp i -/ fin_cases i <;> simp [w,KS,ee,Fin.sum_univ_three] <;> ring
    apply Deq ((s.comp KSs).differentiable (by simp))
    --> ⊢ HasDerivAt (fun t => (u ∘ KS) (y + t • v)) (∑ k, (KS (y + v) - KS y - KS v).ofLp k * D (ee k) u (KS y)) 0
    have:=(s.differentiable (by simp) _).hasFDerivAt.comp_hasDerivAt (0:ℝ) ((((hasDerivAt_id' (0:ℝ)).smul_const w).const_add (KS y)).fun_add ((hasDerivAt_pow 2 (0:ℝ)).smul_const (KS v)))
    --> this : HasDerivAt (u ∘ fun i => KS y + i • w + i ^ 2 • KS v) ((fderiv ℝ u (KS y + 0 • w + 0 ^ 2 • KS v)) (1 • w + (↑2 * 0 ^ (2 - 1)) • KS v)) 0
    simp only [comp_def,e]
    --> ⊢ HasDerivAt (fun t => u (KS y + t • w + t ^ 2 • KS v)) (∑ x, (KS (y + v) - KS y - KS v).ofLp x * D (ee x) u (KS y)) 0
    exact this.congr_deriv (by simp [w,D])
  have:∑ i,D (Pi.single i 1) (fun y=>u (KS y)) y^2=4*ρ y*∑ k,D (ee k) u (KS y)^2 := by
    simp only [d]; simp [Fin.sum_univ_four,Fin.sum_univ_three,ρ,KS]; ring
  rw [this,hy,KSn]; /-> ⊢ 4 / 3 * (4 * ρ y * ∑ k, D (ee k) u (KS y) ^ 2 - 8 * u (KS y) ^ 2 + 4 * ρ y * u (KS y) ^ 2 - …) = 4 * ρ y * (4 / 3 * ∑ k, D (ee k) u (KS y) ^ 2 - 8 / 3 * ((ρ y)⁻¹ * u (KS y) ^ 2) + 4 / 3 * u (KS y) ^ 2 - (u (KS y) - c * rexp (-ρ y)) ^ 2) -/ field_simp
open Numerics (ka kk asn)
abbrev Mt := Fin 6→ℝ
def ad (M:Mt) : Mt := ![(M 1*M 2-M 5*M 5),(M 0*M 2-M 4*M 4),(M 0*M 1-M 3*M 3),(M 4*M 5-M 3*M 2),(M 3*M 5-M 4*M 1),(M 3*M 4-M 5*M 0)]
def mx (M C:Mt) : Mt := ![(M 1*C 2+C 1*M 2-M 5*C 5-C 5*M 5),(M 0*C 2+C 0*M 2-M 4*C 4-C 4*M 4),(M 0*C 1+C 0*M 1-M 3*C 3-C 3*M 3),(M 4*C 5+C 4*M 5-M 3*C 2-C 3*M 2),(M 3*C 5+C 3*M 5-M 4*C 1-C 4*M 1),(M 3*C 4+C 3*M 4-M 5*C 0-C 5*M 0)]
def dot (M C:Mt) : ℝ := (M 0*C 0+M 1*C 1+M 2*C 2+2*(M 3*C 3+M 4*C 4+M 5*C 5))
def dt (M:Mt) : ℝ := (M 0*ad M 0+M 3*ad M 3+M 4*ad M 4)
def de (M:Mt) : Fin 6→Mt := ![![M 0,M 3,M 4,(M 0-M 3),(M 0-M 4),(M 3-M 4)],![M 3,M 1,M 5,(M 3-M 1),(M 3-M 5),(M 1-M 5)],![M 4,M 5,M 2,(M 4-M 5),(M 4-M 2),(M 5-M 2)],![(M 0-M 3),(M 3-M 1),(M 4-M 5),((M 0-M 3)-(M 3-M 1)),((M 0-M 4)-(M 3-M 5)),((M 3-M 4)-(M 1-M 5))],![(M 0-M 4),(M 3-M 5),(M 4-M 2),((M 0-M 3)-(M 4-M 5)),((M 0-M 4)-(M 4-M 2)),((M 3-M 4)-(M 5-M 2))],![(M 3-M 4),(M 1-M 5),(M 5-M 2),((M 3-M 1)-(M 4-M 5)),((M 3-M 5)-(M 4-M 2)),((M 1-M 5)-(M 5-M 2))]]
def cc (M:Mt) : Mt := ![(2*(M 0*M 0+M 3*M 3+M 4*M 4+ka*(M 0+M 3+M 4)*(M 0+M 3+M 4))),(2*(M 3*M 3+M 1*M 1+M 5*M 5+ka*(M 3+M 1+M 5)*(M 3+M 1+M 5))),(2*(M 4*M 4+M 5*M 5+M 2*M 2+ka*(M 4+M 5+M 2)*(M 4+M 5+M 2))),(2*(M 0*M 3+M 3*M 1+M 4*M 5+ka*(M 0+M 3+M 4)*(M 3+M 1+M 5))),(2*(M 0*M 4+M 3*M 5+M 4*M 2+ka*(M 0+M 3+M 4)*(M 4+M 5+M 2))),(2*(M 3*M 4+M 1*M 5+M 5*M 2+ka*(M 3+M 1+M 5)*(M 4+M 5+M 2)))]
def tt (M:Mt) : ℝ := (3*(M 0+M 1+M 2+ka*((M 0+M 3+M 4)+(M 3+M 1+M 5)+(M 4+M 5+M 2))))
def pm (s:Fin 6) (M:Mt) : Mt := fun k=>M ((![![0,1,2,3,4,5],![0,2,1,4,3,5],![1,0,2,3,5,4],![1,2,0,5,3,4],![2,0,1,4,5,3],![2,1,0,5,4,3]]:Fin 6→Fin 6→Fin 6) s k)
def ml : Fin 6→Fin 6→Fin 6 := ![![0,1,2,3,4,5],![1,0,3,2,5,4],![2,4,0,5,1,3],![3,5,1,4,0,2],![4,2,5,0,3,1],![5,3,4,1,2,0]]
def p3 : Fin 6→Fin 3→Fin 3 := ![![0,1,2],![0,2,1],![1,0,2],![1,2,0],![2,0,1],![2,1,0]]
abbrev X := Fin 3→Space
def Q (M:Mt) (x:X) := ∑ k,dot M ![x 0 k^2,x 1 k^2,x 2 k^2,x 0 k*x 1 k,x 0 k*x 2 k,x 1 k*x 2 k]
def gs (M:Mt) (x:X) := exp (-Q M x)
def PD (M:Mt) := 0<M 2 ∧ 0<ad M 0 ∧ 0<dt M
def II : Mt := ![1,1,1,0,0,0]
lemma xt (i k) : HasTemperateGrowth fun x:X=>x i k := ((EuclideanSpace.proj k).comp (ContinuousLinearMap.proj i):X→L[ℝ]ℝ).hasTemperateGrowth
lemma Qt (M) : HasTemperateGrowth (Q M) := HasTemperateGrowth.sum fun k _=>by
  --> ⊢ HasTemperateGrowth fun x => dot M ![(x 0).ofLp k ^ 2, (x 1).ofLp k ^ 2, (x 2).ofLp k ^ 2, (x 0).ofLp k * (x 1).ofLp k, (x 0).ofLp k * (x 2).ofLp k, (x 1).ofLp k * (x 2).ofLp k]
  have:=xt 0 k; have:=xt 1 k; have:=xt 2 k
  --> this✝¹ : HasTemperateGrowth fun x => (x 0).ofLp k;  this✝ : HasTemperateGrowth fun x => (x 1).ofLp k
  --> this : HasTemperateGrowth fun x => (x 2).ofLp k
  simp only [dot,Matrix.cons_val]; /-> ⊢ HasTemperateGrowth fun x => M 0 * (x 0).ofLp k ^ 2 + M 1 * (x 1).ofLp k ^ 2 + M 2 * (x 2).ofLp k ^ 2 + 2 * (M 3 * ((x 0).ofLp k * (x 1).ofLp k) + M 4 * ((x 0).ofLp k * (x 2).ofLp k) + M 5 * ((x 1).ofLp k * (x 2).ofLp k)) -/ fun_prop
@[fun_prop] lemma Qc (M) : Continuous (Q M) := (Qt M).1.continuous
@[fun_prop] lemma gsc (M) : Continuous (gs M) := (Qc M).neg.rexp
lemma Qa (M C x) : Q (M+C) x=Q M x+Q C x := by simp [Q,dot,Fin.sum_univ_three]; ring
lemma Qs (M) (s:ℝ) (x) : Q (s•M) x=s*Q M x := by simp [Q,dot,Fin.sum_univ_three]; ring
lemma gsa (M C) (s:ℝ) (x) : gs (M+s•C) x=gs M x*exp (-(s*Q C x)) := by simp only [gs,Qa,Qs,neg_add,exp_add]
lemma QI (x) : Q II x=∑ i,‖x i‖^2 := by simp [Q,II,dot,EuclideanSpace.norm_sq_eq,Fin.sum_univ_three]; /-> ⊢ (x 0).ofLp 0 ^ 2 + (x 1).ofLp 0 ^ 2 + (x 2).ofLp 0 ^ 2 + ((x 0).ofLp 1 ^ 2 + (x 1).ofLp 1 ^ 2 + (x 2).ofLp 1 ^ 2) + ((x 0).ofLp 2 ^ 2 + (x 1).ofLp 2 ^ 2 + (x 2).ofLp 2 ^ 2) = (x 0).ofLp 0 ^ 2 + (x 0).ofLp 1 ^ 2 + (x 0).ofLp 2 ^ 2 + ((x 1).ofLp 0 ^ 2 + (x 1).ofLp 1 ^ 2 + (x 1).ofLp 2 ^ 2) + ((x 2).ofLp 0 ^ 2 + (x 2).ofLp 1 ^ 2 + (x 2).ofLp 2 ^ 2) -/ ring
lemma QIb (x) : ‖x‖^2≤Q II x := by
  rw [QI,←le_sqrt (norm_nonneg _) (by positivity),pi_norm_le_iff_of_nonneg (sqrt_nonneg _)]
  --> ⊢ ∀ (i : Fin 3), ‖x i‖ ≤ √(∑ i, ‖x i‖ ^ 2)
  exact fun i=>le_sqrt_of_sq_le (Finset.single_le_sum (fun i _=>sq_nonneg ‖x i‖) (Finset.mem_univ i))
lemma ldl {M} (h:PD M) (x) : Q M x=dt M/ad M 0*‖x 0‖^2+(ad M 0/M 2*‖x 1+(-ad M 3/ad M 0)•x 0‖^2+M 2*‖x 2+((M 4/M 2)•x 0+(M 5/M 2)•x 1)‖^2) := by
  obtain ⟨a,b,_⟩:=h
  --> a : 0 < M 2;  b : 0 < ad M 0;  right✝ : 0 < dt M
  simp only [Q,EuclideanSpace.norm_sq_eq,Finset.mul_sum,←Finset.sum_add_distrib,norm_eq_abs,sq_abs]
  --> ⊢ ∑ x_1, dot M ![(x 0).ofLp x_1 ^ 2, (x 1).ofLp x_1 ^ 2, (x 2).ofLp x_1 ^ 2, (x 0).ofLp x_1 * (x 1).ofLp x_1, (x 0).ofLp x_1 * (x 2).ofLp x_1, (x 1).ofLp x_1 * (x 2).ofLp x_1] = ∑ x_1, (dt M / ad M 0 * (x 0).ofLp x_1 ^ 2 + (ad M 0 / M 2 * (x 1 + (-ad M 3 / ad M 0) • x 0).ofLp x_1 ^ 2 + M 2 * (x 2 + …).ofLp x_1 ^ 2))
  congr 1; ext k
  --> k : Fin 3
  --> ⊢ dot M ![(x 0).ofLp k ^ 2, (x 1).ofLp k ^ 2, (x 2).ofLp k ^ 2, (x 0).ofLp k * (x 1).ofLp k, (x 0).ofLp k * (x 2).ofLp k, (x 1).ofLp k * (x 2).ofLp k] = dt M / ad M 0 * (x 0).ofLp k ^ 2 + (ad M 0 / M 2 * … k ^ 2 + M 2 * … k ^ 2)
  have e:M 1=(ad M 0+M 5*M 5)/M 2 := by simp [ad,a.ne']
  unfold dt; generalize ad M 0=z at *
  --> z : ℝ;  b : 0 < z;  e : M 1 = (z + M 5 * M 5) / M 2
  --> ⊢ … = (M 0 * z + M 3 * ad M 3 + M 4 * ad M 4) / z * (x 0).ofLp k ^ 2 + (z / M 2 * (x 1 + (-ad M 3 / z) • x 0).ofLp k ^ 2 + …)
  simp [dot,ad,e]; field_simp; ring
lemma PD.op {M} (h:PD M) (C:Mt) : ∀ᶠ s:ℝ in 𝓝 0,PD (M+s•C) := by
  have k(f:Mt→ℝ)(c:Continuous f)(p:0<f M):∀ᶠ s:ℝ in 𝓝 0,0<f (M+s•C) := continuousAt_const.eventually_lt (by fun_prop) (by simpa)
  exact (k (· 2) (by fun_prop) h.1).and ((k (ad · 0) (by simp [ad]; fun_prop) h.2.1).and (k (fun M=>dt M) (by simp [dt,ad]; fun_prop) h.2.2))
lemma PD.ni {M} (h:PD M) : Ni (gs M) := by
  obtain ⟨s,n,p⟩:=(h.op II).exists_lt
  --> s : ℝ;  n : s < 0;  p : PD (M + s • II)
  refine .base (Qt M) ⟨-s,by linarith,fun x=>?_⟩
  --> x : X  ⊢ -s * ‖x‖ ^ 2 ≤ Q M x
  have:0≤Q (M+s•II) x := by rw [ldl p]; obtain ⟨a,b,c⟩:=p; /-> a : 0 < (M + s • II) 2;  b : 0 < ad (M + s • II) 0;  c : 0 < dt (M + s • II)  ⊢ 0 ≤ dt (M + s • II) / ad (M + s • II) 0 * ‖x 0‖ ^ 2 + (ad (M + s • II) 0 / (M + s • II) 2 * ‖x 1 + (-ad (M + s • II) 3 / ad (M + s • II) 0) • x 0‖ ^ 2 + (M + s • II) 2 * ‖x 2 + (((M + s • II) 4 / (M + s • II) 2) • x 0 + ((M + s • II) 5 / (M + s • II) 2) • x 1)‖ ^ 2) -/ positivity
  rw [Qa,Qs] at this; /-> this : 0 ≤ Q M x + s * Q II x -/ nlinarith [QIb x]
def c0 := (π*√π)^3
lemma I0 {M} (h:PD M) : HI volume (gs M) (c0/(dt M*√(dt M))) := by
  have ⟨a,b,c⟩:=h
  --> a : 0 < M 2;  b : 0 < ad M 0;  c : 0 < dt M
  have g(t:ℝ)(p:0<t):∫⁻ x:Space,.ofReal (exp (-(t*‖x‖^2)))=.ofReal (π/t*√(π/t)) := by
    have e:=GaussianFourier.integral_rexp_neg_mul_sq_norm (V:=Space) p
    --> e : ∫ (v : Space), rexp (-t * ‖v‖ ^ 2) = (π / t) ^ (↑(Module.finrank ℝ Space) / 2)
    simp only [neg_mul] at e
    --> e : ∫ (v : Space), rexp (-(t * ‖v‖ ^ 2)) = (π / t) ^ (↑(Module.finrank ℝ Space) / 2)
    rw [←ofReal_integral_eq_lintegral_ofReal (.of_integral_ne_zero (by rw [e]; positivity)) (.of_forall fun _=>exp_nonneg _),e,sqrt_eq_rpow,←rpow_one_add' (by positivity) (by norm_num)]; /-> ⊢ ENNReal.ofReal ((π / t) ^ (↑(Module.finrank ℝ Space) / 2)) = ENNReal.ofReal ((π / t) ^ (1 + 1 / 2)) -/ norm_num
  have G(t)(p)(v:Space):=(lintegral_add_right_eq_self _ v).trans (g t p)
  --> G : ∀ (t : ℝ), 0 < t → ∀ (v : Space), ∫⁻ (x : Space), ENNReal.ofReal (rexp (-(t * ‖x + v‖ ^ 2))) ∂volume = ENNReal.ofReal (π / t * √(π / t))
  have z(f:(Fin 0→Space)→ENNReal):∫⁻ x,f x=f ![] := by rw [volume_pi,Measure.pi_of_empty _ ![],lintegral_dirac]
  have l:∫⁻ x,.ofReal (gs M x)=∫⁻ x,∫⁻ y,∫⁻ z,.ofReal (gs M ![x,y,z]) := by
    iterate 3 (rw [lcons _ (by apply Measurable.ennreal_ofReal; apply Continuous.measurable; fun_prop)]; refine lintegral_congr fun _=>?_)
    --> x✝² x✝¹ x✝ : Space
    --> ⊢ ∫⁻ (y : Fin 0 → Space), ENNReal.ofReal (gs M (Matrix.vecCons x✝² (Matrix.vecCons x✝¹ (Matrix.vecCons x✝ y)))) = ENNReal.ofReal (gs M ![x✝², x✝¹, x✝])
    exact z _
  have e:∫ x,gs M x=c0/(dt M*√(dt M)) := by
    rw [integral_eq_lintegral_of_nonneg_ae (f:=gs M) (.of_forall fun _=>exp_nonneg _) (gsc M).aestronglyMeasurable,l]
    --> ⊢ (∫⁻ (x : Space) (y : Space) (z : Space), ENNReal.ofReal (gs M ![x, y, z])).toReal = c0 / (dt M * √(dt M))
    simp only [gs,ldl h,Matrix.cons_val,neg_add,exp_add,ENNReal.ofReal_mul (exp_nonneg _),lintegral_const_mul' _ _ ENNReal.ofReal_ne_top,G _ a,lintegral_mul_const' _ _ ENNReal.ofReal_ne_top,G _ (div_pos b a)]
    --> ⊢ (∫⁻ (x : Space), ENNReal.ofReal (rexp (-(dt M / ad M 0 * ‖x‖ ^ 2))) * (ENNReal.ofReal (π / (ad M 0 / M 2) * √(π / (ad M 0 / M 2))) * ENNReal.ofReal (π / M 2 * √(π / M 2)))).toReal = c0 / (dt M * √(dt M))
    rw [lintegral_mul_const' _ _ (by finiteness),g _ (div_pos c b),ENNReal.toReal_mul,ENNReal.toReal_mul]
    --> ⊢ (ENNReal.ofReal (π / (dt M / ad M 0) * √(π / (dt M / ad M 0)))).toReal * ((ENNReal.ofReal …).toReal * (ENNReal.ofReal (π / M 2 * √(π / M 2))).toReal) = c0 / (dt M * √(dt M))
    iterate 3 rw [ENNReal.toReal_ofReal (by positivity)]
    --> ⊢ π / (dt M / ad M 0) * √(π / (dt M / ad M 0)) * (π / (ad M 0 / M 2) * √(π / (ad M 0 / M 2)) * (π / M 2 * √(π / M 2))) = c0 / (dt M * √(dt M))
    simp only [sqrt_div pi_pos.le,sqrt_div b.le,sqrt_div c.le,c0]; /-> ⊢ π / (dt M / ad M 0) * (√π / (√(dt M) / √(ad M 0))) * (π / (ad M 0 / M 2) * (√π / (√(ad M 0) / √(M 2))) * (π / M 2 * (√π / √(M 2)))) = (π * √π) ^ 3 / (dt M * √(dt M)) -/ field_simp
  exact ⟨h.ni.i,e⟩
lemma dif {W:X→ℝ} {F:Mt→ℝ} (H:∀ M,PD M→HI volume (fun x=>W x*gs M x) (F M)) {M} (h:PD M) (C:Mt) {d} (k:HasDerivAt (fun s:ℝ=>F (M+s•C)) d 0) : HI volume (fun x=>W x*Q C x*gs M x) (-d) := by
  obtain ⟨e,p,b⟩:=Metric.eventually_nhds_iff.1 (h.op C)
  --> e : ℝ;  p : e > 0;  b : ∀ ⦃y : ℝ⦄, dist y 0 < e → PD (M + y • C)
  have u:=(H _ (@b (e/2) (by simp [abs_of_pos p,p]))).1.norm
  --> u : Integrable (fun a => ‖W a * gs (M + (e / 2) • C) a‖) volume
  have v:=(H _ (@b (-(e/2)) (by simp [abs_of_pos p,p]))).1.norm
  --> v : Integrable (fun a => ‖W a * gs (M + -(e / 2) • C) a‖) volume
  have o:=(H _ (h.op C).self_of_nhds).1
  --> o : Integrable (fun x => W x * gs (M + 0 • C) x) volume
  have:=hasDerivAt_integral_of_dominated_loc_of_deriv_le (F:=fun (s:ℝ) x=>W x*gs (M+s•C) x) (F':=fun s x=>W x*gs (M+s•C) x* -Q C x) (Metric.ball_mem_nhds 0 (show 0<e/4 by positivity)) ((h.op C).mono fun s q=>(H _ q).1.1) o (o.1.mul (Qc C).neg.aestronglyMeasurable) (.of_forall fun x s q=>?_) ((u.add v).const_mul (4/e)) (.of_forall fun x s _=>?_)
  --> this : Integrable (fun x => W x * gs (M + 0 • C) x * -Q C x) volume ∧ HasDerivAt (fun n => ∫ (a : X), W a * gs (M + n • C) a) (∫ (a : X), W a * gs (M + 0 • C) a * -Q C a) 0
  · exact (HI.cm ⟨this.1,this.2.unique (k.congr_of_eventuallyEq ((h.op C).mono fun s q=>(H _ q).2))⟩ (-1)).eq (fun x=>by simp; ring) (by ring)
  --> x : X;  s : ℝ;  q : s ∈ Metric.ball 0 (e / 4)
  --> ⊢ ‖W x * gs (M + s • C) x * -Q C x‖ ≤ 4 / e * ((fun a => ‖W a * gs (M + (e / 2) • C) a‖) + fun a => ‖W a * gs (M + -(e / 2) • C) a‖) x
  · simp only [Pi.add_apply,gsa,norm_eq_abs,abs_mul,abs_exp,abs_neg,mem_ball_zero_iff] at q ⊢
    --> q : |s| < e / 4
    --> ⊢ |W x| * (|gs M x| * rexp (-(s * Q C x))) * |Q C x| ≤ 4 / e * (|W x| * (|gs M x| * rexp (-(e / 2 * Q C x))) + |W x| * (|gs M x| * rexp (-(-(e / 2) * Q C x))))
    generalize Q C x=t
    --> t : ℝ
    --> ⊢ |W x| * (|gs M x| * rexp (-(s * t))) * |t| ≤ 4 / e * (|W x| * (|gs M x| * rexp (-(e / 2 * t))) + |W x| * (|gs M x| * rexp (-(-(e / 2) * t))))
    have:exp (-(s*t))*|t|≤4/e*(exp (-(e/2*t))+exp (-(-(e/2)*t))) := calc
      _ ≤ exp (e/4*|t|)*(4/e*exp (e/4*|t|)) := by
        gcongr
        --> ⊢ -(s * t) ≤ e / 4 * |t|
        · exact (neg_le_abs _).trans (by rw [abs_mul]; /-> ⊢ |s| * |t| ≤ e / 4 * |t| -/ gcongr)
        --> ⊢ |t| ≤ 4 / e * rexp (e / 4 * |t|)
        · rw [div_mul_eq_mul_div,le_div_iff₀ p]; /-> ⊢ |t| * e ≤ 4 * rexp (e / 4 * |t|) -/ linarith [add_one_le_exp (e/4*|t|)]
      _ = 4/e*exp (e/2*|t|) := by rw [mul_left_comm,←exp_add]; congr 2; /-> ⊢ e / 4 * |t| + e / 4 * |t| = e / 2 * |t| -/ ring
      _ ≤ _ := by gcongr; /-> ⊢ rexp (e / 2 * |t|) ≤ rexp (-(e / 2 * t)) + rexp (-(-(e / 2) * t)) -/ rcases abs_choice t with a|a <;> simp [a,exp_nonneg]
    linarith [mul_le_mul_of_nonneg_left this (show 0≤|W x| *|gs M x| by positivity)]
  --> x : X;  s : ℝ;  x✝ : s ∈ Metric.ball 0 (e / 4)
  --> ⊢ HasDerivAt (fun x_1 => W x * gs (M + x_1 • C) x) (W x * gs (M + s • C) x * -Q C x) s
  · simp only [gsa]; /-> ⊢ HasDerivAt (fun x_1 => W x * (gs M x * rexp (-(x_1 * Q C x)))) (W x * (gs M x * rexp (-(s * Q C x))) * -Q C x) s -/ exact ((((hasDerivAt_id' s).mul_const _).fun_neg.exp.const_mul _).const_mul _).congr_deriv (by ring)
lemma ton {f r:X→ℝ} {h G:ℝ→ℝ} {l} (m:Measurable f) (p:∀ x,0≤f x) (c:Measurable r) (n:∀ᵐ x,0<r x) (H:∀ t,HI volume (fun x=>f x*exp (-(t^2*r x^2))) (h t)) (d:∀ t,HasDerivAt G (h t) t) (z:G 0=0) (L:Tendsto G atTop (𝓝 l)) : HI volume (fun x=>(r x)⁻¹*f x) (kk*l) := by
  have P(t x):0≤f x*exp (-(t^2*r x^2)):=mul_nonneg (p x) (exp_nonneg _)
  have q(t):0≤h t:=(H t).2 ▸ integral_nonneg (P t)
  have I:Integrable (fun y:ℝ×X=>f y.2*exp (-(y.1^2*r y.2^2))) ((volume.restrict (.Ioi 0)).prod volume) := by
    refine (integrable_prod_iff (Measurable.aestronglyMeasurable (by fun_prop))).2 ⟨.of_forall fun t=>(H t).1,?_⟩
    --> ⊢ Integrable (fun x => ∫ (y : X), ‖f (x, y).2 * rexp (-((x, y).1 ^ 2 * r (x, y).2 ^ 2))‖) (volume.restrict (Set.Ioi 0))
    simp only [norm_of_nonneg (P _ _),fun t=>(H t).2]
    --> ⊢ Integrable (fun x => h x) (volume.restrict (Set.Ioi 0))
    exact integrableOn_Ioi_deriv_of_nonneg' (fun t _=>d t) (fun t _=>q t) L
  have e:(fun x=>kk*∫ t in Set.Ioi (0:ℝ),f x*exp (-(t^2*r x^2)))=ᵐ[volume] fun x=>(r x)⁻¹*f x := by
    filter_upwards [n] with x n
    --> x : X;  n : 0 < r x  ⊢ kk * ∫ (t : ℝ) in Set.Ioi 0, f x * rexp (-(t ^ 2 * r x ^ 2)) = (r x)⁻¹ * f x
    simp only [show ∀ t:ℝ,-(t^2*r x^2)= -(r x^2)*t^2 from fun t=>by ring]
    --> ⊢ kk * ∫ (t : ℝ) in Set.Ioi 0, f x * rexp (-r x ^ 2 * t ^ 2) = (r x)⁻¹ * f x
    rw [integral_const_mul,integral_gaussian_Ioi,sqrt_div pi_pos.le,sqrt_sq n.le,kk]; /-> ⊢ 2 / √π * (f x * (√π / r x / 2)) = (r x)⁻¹ * f x -/ field_simp
  refine ⟨(I.integral_prod_right.const_mul kk).congr e,?_⟩
  --> ⊢ ∫ (x : X), (fun x => (r x)⁻¹ * f x) x = kk * l
  rw [←integral_congr_ae e,integral_const_mul,←integral_prod_symm _ I,integral_prod _ I]
  --> ⊢ kk * ∫ (x : ℝ) in Set.Ioi 0, ∫ (y : X), f (x, y).2 * rexp (-((x, y).1 ^ 2 * r (x, y).2 ^ 2)) = kk * l
  simp only [fun t=>(H t).2]
  --> ⊢ kk * ∫ (x : ℝ) in Set.Ioi 0, h x = kk * l
  rw [integral_Ioi_of_hasDerivAt_of_nonneg' (fun t _=>d t) (fun t _=>q t) L,z,sub_zero]
def EE : Fin 6→Mt := ![![1,0,0,0,0,0],![0,1,0,0,0,0],![0,0,1,0,0,0],![1,1,0,-1,0,0],![1,0,1,0,-1,0],![0,1,1,0,0,-1]]
def pj (i:Fin 3) : X→L[ℝ]Space := .proj i
def lv : Fin 6→X→L[ℝ]Space := ![pj 0,pj 1,pj 2,pj 0-pj 1,pj 0-pj 2,pj 1-pj 2]
lemma QE (a x) : Q (EE a) x=‖lv a x‖^2 := by
  rw [EuclideanSpace.norm_sq_eq]; refine Finset.sum_congr rfl fun k _=>?_
  --> k : Fin 3;  x✝ : k ∈ Finset.univ
  --> ⊢ dot (EE a) ![(x 0).ofLp k ^ 2, (x 1).ofLp k ^ 2, (x 2).ofLp k ^ 2, (x 0).ofLp k * (x 1).ofLp k, (x 0).ofLp k * (x 2).ofLp k, (x 1).ofLp k * (x 2).ofLp k] = ‖((lv a) x).ofLp k‖ ^ 2
  fin_cases a <;> simp [dot,EE,lv,pj] <;> ring
lemma lvp (a) : ∀ᵐ x,0<‖lv a x‖ := by
  have:=Measure.addHaar_submodule volume (lv a).toLinearMap.ker fun h=>by
    --> h : (↑(lv a)).ker = ⊤  ⊢ False
    have e:lv a ![ee 0,(2:ℝ)•ee 0,(3:ℝ)•ee 0]=0:=Submodule.eq_top_iff'.1 h _
    have e:=congrArg (fun v:Space=>v 0) e
    --> e : ((lv a) ![ee 0, 2 • ee 0, 3 • ee 0]).ofLp 0 = WithLp.ofLp 0 0
    fin_cases a <;> simp [lv,pj,ee] at e <;> norm_num at e
  --> this : volume ↑(↑(lv a)).ker = 0
  exact (measure_eq_zero_iff_ae_notMem.1 this).mono fun x h=>norm_pos_iff.2 h
def al (M a) := de (ad M) a a
lemma alp {M} (h:PD M) (a) : 0<al M a := by
  obtain ⟨p,q,r⟩:=h
  --> p : 0 < M 2;  q : 0 < ad M 0;  r : 0 < dt M
  have k(u v:ℝ)(n:u≠0∨v≠0)(w:ℝ)(e:M 2*ad M 0*al M a=M 2*w^2+dt M*((M 2*u-M 5*v)^2+ad M 0*v^2)):0<al M a := by
    refine pos_of_mul_pos_right (e ▸ ?_) (mul_pos p q).le
    --> ⊢ 0 < M 2 * w ^ 2 + dt M * ((M 2 * u - M 5 * v) ^ 2 + ad M 0 * v ^ 2)
    by_cases z:v=0
    --> z : v = 0
    · have:=n.resolve_right (not_not.2 z); rw [z,mul_zero,sub_zero]; /-> this : u ≠ 0  ⊢ 0 < M 2 * w ^ 2 + dt M * ((M 2 * u) ^ 2 + ad M 0 * 0 ^ 2) -/ positivity
    --> z : ¬v = 0
    · positivity
  fin_cases a
  --> k : ∀ (u v : ℝ), u ≠ 0 ∨ v ≠ 0 → ∀ (w : ℝ), M 2 * ad M 0 * al M ((fun i => i) ⟨0, ⋯⟩) = … → 0 < al M ((fun i => i) ⟨0, ⋯⟩)
  --> ⊢ 0 < al M ((fun i => i) ⟨0, ⋯⟩)
  exact q
  --> k : ∀ (u v : ℝ), u ≠ 0 ∨ v ≠ 0 → ∀ (w : ℝ), M 2 * ad M 0 * al M ((fun i => i) ⟨1, ⋯⟩) = … → 0 < al M ((fun i => i) ⟨1, ⋯⟩)
  --> ⊢ 0 < al M ((fun i => i) ⟨1, ⋯⟩)
  apply k 1 0 (by simp) (ad M 3); rotate_left
  --> k : ∀ (u v : ℝ), u ≠ 0 ∨ v ≠ 0 → ∀ (w : ℝ), M 2 * ad M 0 * al M ((fun i => i) ⟨2, ⋯⟩) = … → 0 < al M ((fun i => i) ⟨2, ⋯⟩)
  --> ⊢ 0 < al M ((fun i => i) ⟨2, ⋯⟩)
  apply k 0 1 (by simp) (ad M 4); rotate_left
  --> k : ∀ (u v : ℝ), u ≠ 0 ∨ v ≠ 0 → ∀ (w : ℝ), M 2 * ad M 0 * al M ((fun i => i) ⟨3, ⋯⟩) = … → 0 < al M ((fun i => i) ⟨3, ⋯⟩)
  --> ⊢ 0 < al M ((fun i => i) ⟨3, ⋯⟩)
  apply k 1 0 (by simp) (ad M 3-ad M 0); rotate_left
  --> k : ∀ (u v : ℝ), u ≠ 0 ∨ v ≠ 0 → ∀ (w : ℝ), M 2 * ad M 0 * al M ((fun i => i) ⟨4, ⋯⟩) = … → 0 < al M ((fun i => i) ⟨4, ⋯⟩)
  --> ⊢ 0 < al M ((fun i => i) ⟨4, ⋯⟩)
  apply k 0 1 (by simp) (ad M 4-ad M 0); rotate_left
  --> k : ∀ (u v : ℝ), u ≠ 0 ∨ v ≠ 0 → ∀ (w : ℝ), M 2 * ad M 0 * al M ((fun i => i) ⟨5, ⋯⟩) = … → 0 < al M ((fun i => i) ⟨5, ⋯⟩)
  --> ⊢ 0 < al M ((fun i => i) ⟨5, ⋯⟩)
  apply k 1 (-1) (by simp) (ad M 3-ad M 4)
  --> ⊢ M 2 * ad M 0 * al M ((fun i => i) ⟨5, ⋯⟩) = M 2 * (ad M 3 - ad M 4) ^ 2 + dt M * ((M 2 * 1 - M 5 * -1) ^ 2 + ad M 0 * (-1) ^ 2)
  all_goals simp [al,de,dt,ad]; ring
lemma dtE (M a) (s:ℝ) : dt (M+s•EE a)=dt M+s*al M a := by fin_cases a <;> simp [dt,al,de,ad,EE,-Matrix.add_cons,-Matrix.smul_cons] <;> ring
lemma PD.e {M} (h:PD M) (a) (t:ℝ) : PD (M+t^2•EE a) := by
  have:=alp h a
  --> this : 0 < al M a
  obtain ⟨p,q,r⟩:=h
  --> p : 0 < M 2;  q : 0 < ad M 0;  r : 0 < dt M
  refine ⟨?_,?_,by rw [dtE]; /-> ⊢ 0 < dt M + t ^ 2 * al M a -/ positivity⟩
  --> ⊢ 0 < (M + t ^ 2 • EE a) 2
  · simp only [Pi.add_apply,Pi.smul_apply]; /-> ⊢ 0 < M 2 + t ^ 2 • EE a 2 -/ fin_cases a <;> simp [EE] <;> positivity
  --> ⊢ 0 < ad (M + t ^ 2 • EE a) 0
  simp only [ad,Matrix.cons_val,Pi.add_apply,Pi.smul_apply] at q ⊢
  --> q : 0 < M 1 * M 2 - M 5 * M 5
  --> ⊢ 0 < (M 1 + t ^ 2 • EE a 1) * (M 2 + t ^ 2 • EE a 2) - (M 5 + t ^ 2 • EE a 5) * (M 5 + t ^ 2 • EE a 5)
  have u:0≤M 1 := by nlinarith [sq_nonneg (M 5)]
  have v:0≤M 1+M 2+2*M 5 := by nlinarith [sq_nonneg (M 5+M 2)]
  have s:=sq_nonneg t
  --> s : 0 ≤ t ^ 2
  fin_cases a <;> simp [EE] <;> linarith [mul_nonneg s u,mul_nonneg s v,mul_nonneg s p.le]
lemma yy {d b:ℝ} (p:0<d) (q:0<b) : (∀ t,HasDerivAt (fun t=>t/√(d+t^2*b)) (d/((d+t^2*b)*√(d+t^2*b))) t) ∧ Tendsto (fun t=>t/√(d+t^2*b)) atTop (𝓝 (1/√b)) := by
  constructor
  --> ⊢ ∀ (t : ℝ), HasDerivAt (fun t => t / √(d + t ^ 2 * b)) (d / ((d + t ^ 2 * b) * √(d + t ^ 2 * b))) t
  · intro t
    --> t : ℝ
    have r:0<d+t^2*b := by positivity
    refine ((hasDerivAt_id' t).fun_div ((((hasDerivAt_pow 2 t).mul_const b).const_add d).sqrt r.ne') (by positivity)).congr_deriv ?_
    --> ⊢ (1 * √(d + t ^ 2 * b) - t * (↑2 * t ^ (2 - 1) * b / (2 * √(d + t ^ 2 * b)))) / √(d + t ^ 2 * b) ^ 2 = d / …
    have e:=sq_sqrt r.le; have:=sqrt_pos.2 r
    --> e : √(d + t ^ 2 * b) ^ 2 = d + t ^ 2 * b;  this : 0 < √(d + t ^ 2 * b)
    generalize √(d+t^2*b)=s at *
    --> s : ℝ;  e : s ^ 2 = d + t ^ 2 * b;  this : 0 < s
    --> ⊢ (1 * s - t * (↑2 * t ^ (2 - 1) * b / (2 * s))) / s ^ 2 = d / ((d + t ^ 2 * b) * s)
    rw [←e]; norm_num; field_simp; /-> ⊢ s ^ 2 - t ^ 2 * b = d -/ linarith
  --> ⊢ Tendsto (fun t => t / √(d + t ^ 2 * b)) atTop (𝓝 (1 / √b))
  · have:ContinuousAt (fun s:ℝ=>1/√(d*s^2+b)) 0 := by fun_prop (disch:=positivity)
    have:=this.tendsto.comp tendsto_inv_atTop_zero
    --> this : Tendsto ((fun s => 1 / √(d * s ^ 2 + b)) ∘ fun r => r⁻¹) atTop (𝓝 (1 / √(d * 0 ^ 2 + b)))
    rw [show d*0^2+b=b by ring] at this
    --> this : Tendsto ((fun s => 1 / √(d * s ^ 2 + b)) ∘ fun r => r⁻¹) atTop (𝓝 (1 / √b))
    refine this.congr' ((eventually_gt_atTop 0).mono fun t h=>?_)
    --> t : ℝ;  h : 0 < t
    --> ⊢ ((fun s => 1 / √(d * s ^ 2 + b)) ∘ fun r => r⁻¹) t = (fun t => t / √(d + t ^ 2 * b)) t
    dsimp only [comp]
    --> ⊢ 1 / √(d * t⁻¹ ^ 2 + b) = t / √(d + t ^ 2 * b)
    rw [show d*t⁻¹^2+b=(d+t^2*b)/t^2 by field_simp,sqrt_div (by positivity),sqrt_sq h.le,one_div_div]
lemma I1 (a M) (h:PD M) : HI volume (fun x=>‖lv a x‖⁻¹*gs M x) (kk*c0/(dt M*√(al M a))) := by
  have p:=h.2.2
  --> p : 0 < dt M
  have y:=yy p (alp h a)
  --> y : (∀ (t : ℝ), HasDerivAt (fun t => t / √(dt M + t ^ 2 * al M a)) (dt M / ((dt M + t ^ 2 * al M a) * √(dt M + t ^ 2 * al M a))) t) ∧ Tendsto (fun t => t / √(dt M + t ^ 2 * al M a)) atTop (𝓝 (1 / √(al M a)))
  refine (ton (gsc M).measurable (fun _=>exp_nonneg _) (by fun_prop) (lvp a) (fun t=>(I0 (h.e a t)).eq (fun x=>by rw [gsa,QE]) rfl) (fun t=>((y.1 t).const_mul (c0/dt M)).congr_deriv ?_) (by simp) (y.2.const_mul _)).eq (fun _=>rfl) (by ring)
  --> t : ℝ
  --> ⊢ c0 / dt M * (dt M / ((dt M + t ^ 2 * al M a) * √(dt M + t ^ 2 * al M a))) = c0 / (dt (M + t ^ 2 • EE a) * √(dt (M + t ^ 2 • EE a)))
  rw [dtE]; /-> ⊢ … = c0 / ((dt M + t ^ 2 * al M a) * √(dt M + t ^ 2 * al M a)) -/ field_simp
lemma I2 (a b) {M} (h:PD M) : HI volume (fun x=>‖lv b x‖⁻¹*(‖lv a x‖⁻¹*gs M x)) (kk*(kk*c0/√(dt M)*asn (de (ad M) a b) (1/√(al M a)*(1/√(al M b))))) := by
  have p:=h.2.2
  --> p : 0 < dt M
  have A:=alp h a
  --> A : 0 < al M a
  have B:=alp h b
  --> B : 0 < al M b
  have y:=yy p B
  --> y : (∀ (t : ℝ), HasDerivAt (fun t => t / √(dt M + t ^ 2 * al M b)) (dt M / ((dt M + t ^ 2 * al M b) * √(dt M + t ^ 2 * al M b))) t) ∧ Tendsto (fun t => t / √(dt M + t ^ 2 * al M b)) atTop (𝓝 (1 / √(al M b)))
  have e(s:ℝ):al (M+s•EE b) a*dt M=al M a*(dt M+s*al M b)-s*de (ad M) a b^2 := by
    simp only [al,dt,ad,Pi.add_apply,Pi.smul_apply]
    fin_cases a <;> fin_cases b <;> simp [de,EE] <;> ring
  generalize de (ad M) a b=δ at *
  --> δ : ℝ;  e : ∀ (s : ℝ), al (M + s • EE b) a * dt M = al M a * (dt M + s * al M b) - s * δ ^ 2
  --> ⊢ HI volume … (kk * (kk * c0 / √(dt M) * asn δ (1 / √(al M a) * (1 / √(al M b)))))
  have c:Continuous (asn δ) := by unfold asn; /-> ⊢ Continuous fun y => if δ = 0 then y else arcsin (δ * y) / δ -/ split_ifs <;> fun_prop
  have d(y:ℝ)(q:0<1-(δ*y)^2):HasDerivAt (asn δ) (1/√(1-(δ*y)^2)) y := by
    unfold asn; split_ifs with z
    --> z : δ = 0  ⊢ HasDerivAt (fun y => y) (1 / √(1 - (δ * y) ^ 2)) y
    · simpa [z] using hasDerivAt_id' y
    --> z : ¬δ = 0  ⊢ HasDerivAt (fun y => arcsin (δ * y) / δ) (1 / √(1 - (δ * y) ^ 2)) y
    · exact (((hasDerivAt_arcsin (x:=δ*y) (fun h=>by simp [h] at q) (fun h=>by simp [h] at q)).comp y ((hasDerivAt_id' y).const_mul δ)).div_const δ).congr_deriv (by field_simp)
  refine ton (by fun_prop) (fun x=>by unfold gs; positivity) (by fun_prop) (lvp b) (fun t=>(I1 a _ (h.e b t)).eq (fun x=>by rw [gsa,QE,mul_assoc]) rfl) (fun t=>?_) (by simp [asn]) (((c.tendsto _).comp (y.2.const_mul (1/√(al M a)))).const_mul _)
  --> t : ℝ
  --> ⊢ HasDerivAt (fun x => kk * c0 / √(dt M) * (asn δ ∘ fun x => 1 / √(al M a) * (x / √(dt M + x ^ 2 * al M b))) x) (kk * c0 / (dt (M + t ^ 2 • EE b) * √(al (M + t ^ 2 • EE b) a))) t
  have u:=alp (h.e b t) a
  --> u : 0 < al (M + t ^ 2 • EE b) a
  have r:0<dt M+t^2*al M b := by positivity
  have k:1-(δ*(1/√(al M a)*(t/√(dt M+t^2*al M b))))^2=al (M+t^2•EE b) a*dt M/(al M a*(dt M+t^2*al M b)) := by
    simp only [e,mul_pow,div_pow,sq_sqrt A.le,sq_sqrt r.le]; /-> ⊢ 1 - δ ^ 2 * (1 ^ 2 / al M a * (t ^ 2 / (dt M + t ^ 2 * al M b))) = (al M a * (dt M + t ^ 2 * al M b) - t ^ 2 * δ ^ 2) / (al M a * (dt M + t ^ 2 * al M b)) -/ field_simp
  refine (((d _ (by rw [k]; positivity)).comp t ((y.1 t).const_mul (1/√(al M a)))).const_mul _).congr_deriv ?_
  --> ⊢ kk * c0 / √(dt M) * (1 / √(1 - (δ * (1 / √(al M a) * (t / √(dt M + t ^ 2 * al M b)))) ^ 2) * (1 / √(al M a) * (dt M / ((dt M + t ^ 2 * al M b) * √(dt M + t ^ 2 * al M b))))) = kk * c0 / …
  rw [k,dtE,sqrt_div (by positivity),sqrt_mul u.le,sqrt_mul A.le]; field_simp; /-> ⊢ kk * c0 * dt M = kk * c0 * √(dt M) ^ 2 -/ rw [sq_sqrt p.le]
lemma cub {f:ℝ→ℝ} (a b c d:ℝ) (h:∀ s,f s=a+s*b+s^2*c+s^3*d) : HasDerivAt f b 0 := by
  rw [funext h]
  --> ⊢ HasDerivAt (fun x => a + x * b + x ^ 2 * c + x ^ 3 * d) b 0
  exact (((((hasDerivAt_id' (0:ℝ)).mul_const b).const_add a).fun_add ((hasDerivAt_pow 2 _).mul_const c)).fun_add ((hasDerivAt_pow 3 _).mul_const d)).congr_deriv (by simp)
lemma ddt (M C:Mt) : HasDerivAt (fun s:ℝ=>dt (M+s•C)) (dot (ad M) C) 0 := cub (dt M) _ (dot (ad C) M) (dt C) fun s=>by simp [dt,ad,dot]; ring
lemma dfr {f g:ℝ→ℝ} {a b} (c:ℝ) (h:HasDerivAt f a 0) (k:HasDerivAt g b 0) (p:0<f 0) (q:0<g 0) : HasDerivAt (fun s=>c/(f s*√(g s))) (-(c/(f 0*√(g 0))*(a/f 0+b/(2*g 0)))) 0 := by
  refine ((hasDerivAt_const _ c).fun_div (h.fun_mul (k.sqrt q.ne')) (by positivity)).congr_deriv ?_
  --> ⊢ (0 * (f 0 * √(g 0)) - c * (a * √(g 0) + f 0 * (b / (2 * √(g 0))))) / (f 0 * √(g 0)) ^ 2 = -…
  have e:=sq_sqrt q.le; have:=sqrt_pos.2 q
  --> e : √(g 0) ^ 2 = g 0;  this : 0 < √(g 0)
  generalize √(g 0)=s at *
  --> s : ℝ;  e : s ^ 2 = g 0;  this : 0 < s
  --> ⊢ (0 * (f 0 * s) - c * (a * s + f 0 * (b / (2 * s)))) / (f 0 * s) ^ 2 = -(c / (f 0 * s) * (a / f 0 + b / (2 * g 0)))
  rw [←e]; field_simp; /-> ⊢ 0 * f 0 * s ^ 2 * 2 - c * (s ^ 2 * a * 2 + f 0 * b) = -(c * (s ^ 2 * a * 2 + f 0 * b)) -/ ring
lemma I3 (C M) (h:PD M) : HI volume (fun x=>Q C x*gs M x) (c0/(dt M*√(dt M))*(3/2*(dot (ad M) C/dt M))) :=
  (dif (W:=fun _=>1) (fun M h=>(I0 h).eq (by simp) rfl) h C (dfr c0 (ddt M C) (ddt M C) (by simpa using h.2.2) (by simpa using h.2.2))).eq (by simp) (by simp only [zero_smul,add_zero]; /-> ⊢ - -(c0 / (dt M * √(dt M)) * (dot (ad M) C / dt M + dot (ad M) C / (2 * dt M))) = c0 / (dt M * √(dt M)) * (3 / 2 * (dot (ad M) C / dt M)) -/ ring)
lemma I4 (B C) {M} (h:PD M) : HI volume (fun x=>Q B x*Q C x*gs M x) (c0/(dt M*√(dt M))*(15/4*(dot (ad M) B/dt M)*(dot (ad M) C/dt M)-3/2*dot (mx M C) B/dt M)) := by
  have p:=h.2.2
  --> p : 0 < dt M
  have d:HasDerivAt (fun s:ℝ=>dot (ad (M+s•C)) B) (dot (mx M C) B) 0:=cub (dot (ad M) B) _ (dot (ad C) B) 0 fun s=>by simp [dot,ad,mx]; /-> s : ℝ  ⊢ (long) -/ ring
  exact (dif (I3 B) h C ((dfr c0 (ddt M C) (ddt M C) (by simpa) (by simpa)).fun_mul ((d.fun_div (ddt M C) (by simpa using p.ne')).const_mul (3/2)))).eq (fun _=>rfl) (by simp only [zero_smul,add_zero]; field_simp; /-> ⊢ -(c0 * 3 * (-(dot (ad M) C * (2 + 1) * dot (ad M) B) + 2 * (dt M * dot (mx M C) B - dot (ad M) C * dot (ad M) B)) * 4) = c0 * 2 * (dot (ad M) C * 2 * dot (ad M) B * 15 - dt M * 3 * dot (mx M C) B * 4) -/ ring)
lemma I5 (a C) {M} (h:PD M) : HI volume (fun x=>‖lv a x‖⁻¹*Q C x*gs M x) (kk*c0/(dt M*√(al M a))*(dot (ad M) C/dt M+de (mx M C) a a/(2*al M a))) := by
  have d:HasDerivAt (fun s:ℝ=>al (M+s•C) a) (de (mx M C) a a) 0:=cub (al M a) _ (al C a) 0 fun s=>by fin_cases a <;> simp [al,de,ad,mx] <;> ring
  exact (dif (I1 a) h C (dfr _ (ddt M C) d (by simpa using h.2.2) (by simpa using alp h a))).eq (fun _=>rfl) (by simp)
def qs (f:Mt) := (f 3+f 4+f 5)/10-(f 0+f 1+f 2)
lemma hq {f:Fin 6→X→ℝ} {v:Mt} (h:∀ a,HI volume (f a) (v a)) : HI volume (fun x=>qs (f · x)) (qs v) :=
  (((((h 3).add (h 4)).add (h 5)).cm (1/10)).add ((((h 0).add (h 1)).add (h 2)).cm (-1))).eq (fun x=>by unfold qs; ring) (by unfold qs; /-> ⊢ 1 / 10 * (v 3 + v 4 + v 5) + -1 * (v 0 + v 1 + v 2) = (v 3 + v 4 + v 5) / 10 - (v 0 + v 1 + v 2) -/ ring)
def V (x:X) := qs fun a=>‖lv a x‖⁻¹
def hg (A:Mt) (x:X) := (tt A-Q (cc A) x+V x)*gs A x
def FF (M:Mt) (a b:Fin 6) := if a=b then π/2/al M a else asn (de (ad M) (min a b) (max a b)) (1/√(al M (min a b))*(1/√(al M (max a b))))
lemma FFe {M} (h:PD M) (a b) : FF M a b=asn (de (ad M) a b) (1/√(al M a)*(1/√(al M b))) := by
  unfold FF; split_ifs with e
  --> e : a = b  ⊢ π / 2 / al M a = asn (de (ad M) a b) (1 / √(al M a) * (1 / √(al M b)))
  · subst e; have p:=alp h a
    --> p : 0 < al M a  ⊢ π / 2 / al M a = asn (de (ad M) a a) (1 / √(al M a) * (1 / √(al M a)))
    rw [one_div_mul_one_div,mul_self_sqrt p.le]; change _=asn (al M a) _; /-> ⊢ π / 2 / al M a = asn (al M a) (1 / al M a) -/ simp [asn,p.ne']
  --> e : ¬a = b
  --> ⊢ asn (de (ad M) (min a b) (max a b)) (1 / √(al M (min a b)) * (1 / √(al M (max a b)))) = …
  rcases le_total a b with l|l
  --> l : a ≤ b
  · rw [min_eq_left l,max_eq_right l]
  --> l : b ≤ a
  rw [min_eq_right l,max_eq_left l,mul_comm]; congr 1
  --> ⊢ de (ad M) b a = de (ad M) a b
  generalize ad M=N
  --> N : Mt  ⊢ de N b a = de N a b
  fin_cases a <;> fin_cases b <;> simp [de] <;> ring
def K0 (A B:Mt) := 1/(dt (A+B)*√(dt (A+B)))
def K1 (A B:Mt) := let M:=A+B; let d:=dt M
  (tt A+tt B-3/2*(dot (ad M) (cc A)/d+dot (ad M) (cc B)/d)+2*(kk*√d)*qs (fun a=>1/√(al M a)))/(d*√d)
def K2 (A B:Mt) := let M:=A+B; let d:=dt M; let p:=dot (ad M) (cc A)/d; let q:=dot (ad M) (cc B)/d
  (tt A*tt B-3/2*(tt A*q+tt B*p)+15/4*p*q-3/2*dot (mx M (cc B)) (cc A)/d+kk*√d*qs (fun a=>1/√(al M a)*(tt A+tt B-(p+q)-de (mx M (cc A+cc B)) a a/(2*al M a)))+kk*kk*d*qs (fun a=>qs (FF M a)))/(d*√d)
lemma gsm (A B x) : gs (A+B) x=gs A x*gs B x := by simp only [gs,Qa,neg_add,exp_add]
lemma J0 {A B} (h:PD (A+B)) : HI volume (fun x=>gs A x*gs B x) (c0*K0 A B) := (I0 h).eq (gsm A B) (by unfold K0; /-> ⊢ c0 / (dt (A + B) * √(dt (A + B))) = c0 * (1 / (dt (A + B) * √(dt (A + B)))) -/ ring)
lemma J1 {A B} (h:PD (A+B)) : HI volume (fun x=>gs A x*hg B x+hg A x*gs B x) (c0*K1 A B) := by
  refine ((((I0 h).cm (tt A+tt B)).add (((I3 (cc A) _ h).add (I3 (cc B) _ h)).cm (-1))).add ((hq (I1 · _ h)).cm 2)).eq (fun x=>by simp only [hg,V,qs,gsm]; ring) ?_
  --> ⊢ ((tt A + tt B) * (c0 / (dt (A + B) * √(dt (A + B)))) + -1 * (c0 / (dt (A + B) * √(dt (A + B))) * (3 / 2 * (dot (ad (A + B)) (cc A) / dt (A + B))) + c0 / (dt (A + B) * √(dt (A + B))) * (3 / 2 * (dot (ad (A + B)) (cc B) / dt (A + B)))) + 2 * qs fun x => kk * c0 / (dt (A + B) * √(al (A + B) x))) = c0 * K1 A B
  have e:=mul_inv_cancel₀ (sqrt_pos.2 h.2.2).ne'
  --> e : √(dt (A + B)) * (√(dt (A + B)))⁻¹ = 1
  linear_combination (norm:=(simp only [K1,qs]; ring)) -(2*kk*c0/dt (A+B)*qs (fun a=>1/√(al (A+B) a)))*e
lemma J2 {A B} (h:PD (A+B)) : HI volume (fun x=>hg A x*hg B x) (c0*K2 A B) := by
  refine ((((((I0 h).cm (tt A*tt B)).add ((I3 (cc A) _ h).cm (-tt B))).add ((I3 (cc B) _ h).cm (-tt A))).add (I4 (cc A) (cc B) h)).add (hq fun a=>(((I1 a _ h).cm (tt A+tt B)).add ((I5 a (cc A+cc B) h).cm (-1))).add (hq fun b=>I2 a b h))).eq (fun x=>by simp only [hg,V,qs,gsm,Qa]; ring) ?_
  have l(N:Mt):dot N (cc A+cc B)=dot N (cc A)+dot N (cc B) := by simp only [dot,Pi.add_apply]; /-> ⊢ N 0 * (cc A 0 + cc B 0) + N 1 * (cc A 1 + cc B 1) + N 2 * (cc A 2 + cc B 2) + 2 * (N 3 * (cc A 3 + cc B 3) + N 4 * (cc A 4 + cc B 4) + N 5 * (cc A 5 + cc B 5)) = N 0 * cc A 0 + N 1 * cc A 1 + N 2 * cc A 2 + 2 * (N 3 * cc A 3 + N 4 * cc A 4 + N 5 * cc A 5) + (N 0 * cc B 0 + N 1 * cc B 1 + N 2 * cc B 2 + 2 * (N 3 * cc B 3 + N 4 * cc B 4 + N 5 * cc B 5)) -/ ring
  simp only [←FFe h,K2,l,qs]
  have e:=sq_sqrt h.2.2.le; have p:=sqrt_pos.2 h.2.2
  --> e : √(dt (A + B)) ^ 2 = dt (A + B);  p : 0 < √(dt (A + B))  ⊢ (long)
  generalize √(dt (A+B))=s at *
  --> s : ℝ;  e : s ^ 2 = dt (A + B);  p : 0 < s  ⊢ (long)
  obtain ⟨u,U⟩:∃ u:Mt,∀ a,(√(al (A+B) a))⁻¹=u a:=⟨_,fun _=>rfl⟩
  obtain ⟨w,W⟩:∃ u:Mt,∀ a,(al (A+B) a)⁻¹=u a:=⟨_,fun _=>rfl⟩
  simp only [←e,div_eq_mul_inv,mul_inv,U,W]; field_simp; ring
lemma PD.add {A B} (h:PD A) (k:PD B) : PD (A+B) := by
  have p(a b c:ℝ)(n:¬(a=0∧b=0∧c=0)):0<dot (A+B) ![a^2,b^2,c^2,a*b,a*c,b*c] := by
    have q(M)(h:PD M):0<Q M ![a•ee 0,b•ee 0,c•ee 0] := by
      obtain ⟨s,l,p⟩:=(h.op II).exists_lt
      --> s : ℝ;  l : s < 0;  p : PD (M + s • II)
      set x:X:=![a•ee 0,b•ee 0,c•ee 0]
      --> ⊢ 0 < Q M x
      have:0≤Q (M+s•II) x := by rw [ldl p]; obtain ⟨a,b,c⟩:=p; /-> n : ¬(a✝ = 0 ∧ b✝ = 0 ∧ c✝ = 0);  a : 0 < (M + s • II) 2;  b : 0 < ad (M + s • II) 0;  c : 0 < dt (M + s • II)  ⊢ 0 ≤ dt (M + s • II) / ad (M + s • II) 0 * ‖x 0‖ ^ 2 + (ad (M + s • II) 0 / (M + s • II) 2 * ‖x 1 + (-ad (M + s • II) 3 / ad (M + s • II) 0) • x 0‖ ^ 2 + (M + s • II) 2 * ‖x 2 + (((M + s • II) 4 / (M + s • II) 2) • x 0 + ((M + s • II) 5 / (M + s • II) 2) • x 1)‖ ^ 2) -/ positivity
      have z:x≠0 := by simpa [x,ee] using n
      have z:0<Q II x:=lt_of_lt_of_le (by positivity) (QIb x)
      rw [Qa,Qs] at this; nlinarith
    have:=add_pos (q A h) (q B k)
    --> this : 0 < Q A ![a • ee 0, b • ee 0, c • ee 0] + Q B ![a • ee 0, b • ee 0, c • ee 0]
    rw [←Qa] at this; /-> this : 0 < Q (A + B) ![a • ee 0, b • ee 0, c • ee 0] -/ simpa [Q,dot,ee,Fin.sum_univ_three] using this
  generalize A+B=M at p
  --> M : Mt
  --> p : ∀ (a b c : ℝ), ¬(a = 0 ∧ b = 0 ∧ c = 0) → 0 < dot M ![a ^ 2, b ^ 2, c ^ 2, a * b, a * c, b * c]
  --> ⊢ PD M
  have a:0<M 2 := by simpa [dot] using p 0 0 1 (by simp)
  have b:0<ad M 0:=pos_of_mul_pos_right ((p 0 (M 2) (-M 5) (by simp [a.ne'])).trans_eq (by simp [dot,ad]; ring)) a.le
  exact ⟨a,b,pos_of_mul_pos_right ((p (ad M 0) (ad M 3) (ad M 4) (by simp [b.ne'])).trans_eq (by simp [dot,dt,ad]; ring)) b.le⟩
lemma Ni.w {f W:X→ℝ} (h:Ni f) (m:Measurable W) (k:∀ M,PD M→Integrable fun x=>W x*gs M x) : Integrable fun x=>W x*f x := by
  obtain ⟨e,p,C,b⟩:=h.bd
  --> e : ℝ;  p : e > 0;  C : ℝ;  b : ∀ (x : X), ‖f x‖ ≤ C / rexp (e * ‖x‖ ^ 2)
  have c:0≤C := by simpa using (norm_nonneg _).trans (b 0)
  refine ((k ((e/3)•II) (by simp [PD,dt,ad,II,p,p.ne'])).norm.const_mul C).mono' (m.mul h.b.1.measurable).aestronglyMeasurable (.of_forall fun x=>?_)
  --> x : X  ⊢ ‖W x * f x‖ ≤ C * ‖W x * gs ((e / 3) • II) x‖
  rw [norm_mul,norm_mul,mul_left_comm]; gcongr
  --> ⊢ ‖f x‖ ≤ C * ‖gs ((e / 3) • II) x‖
  refine (b x).trans ?_
  --> ⊢ C / rexp (e * ‖x‖ ^ 2) ≤ C * ‖gs ((e / 3) • II) x‖
  rw [gs,norm_of_nonneg (exp_nonneg _),exp_neg,←div_eq_mul_inv,Qs,QI]; gcongr C/exp ?_
  --> ⊢ e / 3 * ∑ i, ‖x i‖ ^ 2 ≤ e * ‖x‖ ^ 2
  calc _ ≤ e/3*∑ i:Fin 3,‖x‖^2 := by gcongr; /-> i : Fin 3;  a✝ : i ∈ Finset.univ  ⊢ ‖x i‖ ≤ ‖x‖ -/ exact norm_le_pi_norm x _
    _ = _ := by simp; /-> ⊢ e / 3 * (3 * ‖x‖ ^ 2) = e * ‖x‖ ^ 2 -/ ring
lemma Ni.r {f:X→ℝ} (h:Ni f) (a) : Integrable fun x=>‖lv a x‖⁻¹*f x := h.w (by fun_prop) fun M p=>(I1 a M p).1
lemma Ni.v {f:X→ℝ} (h:Ni f) : Integrable fun x=>V x*f x := ((hq fun a=>hi (h.r a)).eq (fun x=>by simp only [V,qs]; ring) rfl).1
open Numerics (ka kk)
def ex (i k:Fin 3) : X := Pi.single i (ee k)
def kin (f g:X→ℝ) (x:X) := ∑ k,∑ i,∑ j,((if i=j then 1 else 0)+ka)/2*(D (ex i k) f x*D (ex j k) g x)
def en (f g:X→ℝ) (x:X) := kin f g x+V x*(f x*g x)
lemma eni {f g} (h:Ni f) (l:Ni g) : HI volume (en f g) (∫ x,en f g x) := hi ((HI.su fun k=>HI.su fun i=>HI.su fun j=>(hi ((h.d (ex i k)).mul (l.d (ex j k))).i).cm _).add (hi (h.mul l).v)).1
lemma nix {f:X→ℝ} (s:ContDiff ℝ (⊤:ℕ∞) f) (k:HasCompactSupport f) : Ni f := nic (Qt II) ⟨1,one_pos,by simpa using QIb⟩ s k
def w0 (x:X) := ∏ i,exp (-‖x i‖)
lemma w0b : Bd w0 := ⟨by unfold w0; fun_prop,1,fun x=>by rw [w0,norm_prod]; /-> ⊢ ∏ b, ‖rexp (-‖x b‖)‖ ≤ 1 -/ exact Finset.prod_le_one (fun _ _=>norm_nonneg _) (by simp)⟩
lemma Bd.im {f g:X→ℝ} (h:Bd f) (k:Integrable g) : Integrable fun x=>f x*g x := let ⟨a,_,b⟩:=h; k.bdd_mul a.aestronglyMeasurable (.of_forall b)
lemma gapc : ∃ C,∀ u:X→ℝ,ContDiff ℝ (⊤:ℕ∞) u→HasCompactSupport u→ -9/8*(∫ x,u x^2)≤(∫ x,en u u x)+C*(∫ x,w0 x*u x)^2 := by
  have i0:Integrable fun x:Space=>exp (-2*‖x‖) := by
    rw [integrable_fun_norm_addHaar volume (f:=fun r=>exp (-2*r))]
    --> ⊢ IntegrableOn (fun y => y ^ (Module.finrank ℝ Space - 1) • rexp (-2 * y)) (Set.Ioi 0) volume
    simpa using integrableOn_rpow_mul_exp_neg_mul_rpow (s:=2) (p:=1) (b:=2) (by norm_num) (by norm_num) (by norm_num)
  obtain ⟨c,p,hc⟩:∃ c>0,c*∫ x:Space,exp (-2*‖x‖)=1:=⟨_,inv_pos.2 (integral_exp_pos i0),inv_mul_cancel₀ (integral_exp_pos i0).ne'⟩
  let w(x:Space):=c/exp ‖x‖^2
  have wp(x):0≤w x := by positivity
  have wm:Measurable w := by fun_prop
  have wi:HI volume w 1:=((hi i0).cm c).eq (fun x=>by rw [neg_mul,exp_neg,two_mul,exp_add]; simp only [w]; ring) hc
  have:=wdp wi wp
  --> this : IsProbabilityMeasure (wd w)
  refine ⟨3/8*c^3,fun u s k=>?_⟩
  --> u : X → ℝ;  s : ContDiff ℝ (↑⊤) u;  k : HasCompactSupport u
  --> ⊢ -9 / 8 * ∫ (x : X), u x ^ 2 ≤ (∫ (x : X), en u u x) + 3 / 8 * c ^ 3 * (∫ (x : X), w0 x * u x) ^ 2
  have n:=nix s k
  --> n : Ni u
  let P(x:X):=∏ i,exp ‖x i‖
  have Pp(x):0<P x := by positivity
  have b:Bd fun x=>u x*P x := by
    have q:Continuous fun x=>u x*P x:=s.continuous.mul (by fun_prop)
    exact ⟨q,q.bounded_above_of_compact_support k.mul_right⟩
  let e(i)(x:X):=4/3*(∑ k,D (ex i k) u x^2)+(-8/3)*(‖x i‖⁻¹*u x^2)+4/3*u x^2
  have ei(i):Integrable (e i):=((((HI.su fun k=>hi (n.d (ex i k)).sq.i).cm _).add ((hi (by fin_cases i; exacts [n.sq.r 0,n.sq.r 1,n.sq.r 2])).cm _)).add ((hi n.sq.i).cm _)).1
  have W(x:X):∏ i,w (x i)=c^3/P x^2 := by simp only [w,P,Fin.prod_univ_three]; /-> ⊢ c / rexp ‖x 0‖ ^ 2 * (c / rexp ‖x 1‖ ^ 2) * (c / rexp ‖x 2‖ ^ 2) = c ^ 3 / (rexp ‖x 0‖ * rexp ‖x 1‖ * rexp ‖x 2‖) ^ 2 -/ ring
  have Z(x)(a:ℝ):c^3/P x^2*(a*P x^2)=c^3*a := by have:=Pp x; /-> this : 0 < P x -/ field_simp
  have m:Measurable fun x=>c^3/P x^2 := by fun_prop
  have q(x):0≤c^3/P x^2 := by positivity
  have T:=tens (wd w) 3 _ (fun i x=>e i x*P x^2) b (fun i=>by simp only [wdpi wi wp,W,wdI m q,Z]; exact (ei i).const_mul _) (fun i x I=>by
    --> i : Fin 3;  x : Fin 3 → Space
    --> I : Integrable (fun a => e i (update x i a) * P (update x i a) ^ 2) (wd w)
    --> ⊢ (vr (wd w) fun a => u (update x i a) * P (update x i a)) ≤ ∫ (x_1 : Space), (fun a => e i (update x i a) * P (update x i a) ^ 2) x_1 ∂wd w
    obtain ⟨a,h⟩:=hyd (u:=fun y=>u (update x i y)) (s.comp (contDiff_update _ x i)) (k.comp_isClosedEmbedding (isClosedEmbedding_update x i))
    --> a : ℝ
    --> h : 0 ≤ ∫ (x_1 : Space), hy (fun y => u (update x i y)) x_1 - (u (update x i x_1) - a * rexp (-‖x_1‖)) ^ 2
    obtain ⟨r,R⟩:∃ r,∀ y,P (update x i y)=r*exp ‖y‖:=⟨P (update x i 0),fun y=>by fin_cases i <;> simp [P,Fin.prod_univ_three] <;> ring⟩
    have B:=b.o (fun y=>update x i y)
    --> B : Bd fun x_1 => u (update x i x_1) * P (update x i x_1)
    have v:=vrc (wd w) B (r*a)
    --> v : ∫ (x_1 : Space), (u (update x i x_1) * P (update x i x_1) - r * a) ^ 2 ∂wd w = (vr (wd w) fun x_1 => u (update x i x_1) * P (update x i x_1)) + (∫ (x_1 : Space), u (update x i x_1) * P (update x i x_1) ∂wd w - r * a) ^ 2
    have J:=integral_sub I ((B.sub (.c (r*a))).sq.i (wd w)).1
    --> J : ∫ (a_1 : Space), e i (update x i a_1) * P (update x i a_1) ^ 2 - (u (update x i a_1) * P (update x i a_1) - r * a) ^ 2 ∂wd w = ∫ (a : Space), e i (update x i a) * P (update x i a) ^ 2 ∂wd w - ∫ (a_1 : Space), (u (update x i a_1) * P (update x i a_1) - r * a) ^ 2 ∂wd w
    have:=(mul_nonneg (show 0≤c*r^2 by positivity) h).trans_eq (Eq.trans (by
      --> ⊢ c * r ^ 2 * ∫ (x_1 : Space), hy (fun y => u (update x i y)) x_1 - (u (update x i x_1) - a * rexp (-‖x_1‖)) ^ 2 = ∫ (a_1 : Space), e i (update x i a_1) * P (update x i a_1) ^ 2 - (u (update x i a_1) * P (update x i a_1) - r * a) ^ 2 ∂wd w
      rw [wdi wm wp,←integral_const_mul]; congr 1; ext y
      --> y : Space
      --> ⊢ c * r ^ 2 * (hy (fun y => u (update x i y)) y - (u (update x i y) - a * rexp (-‖y‖)) ^ 2) = w y * (e i (update x i y) * P (update x i y) ^ 2 - (u (update x i y) * P (update x i y) - r * a) ^ 2)
      simp only [hy,Dup n.df,e,ex,R,w,update_self,exp_neg]; field_simp; ring) J)
    --> this : 0 ≤ ∫ (a : Space), e i (update x i a) * P (update x i a) ^ 2 ∂wd w - ∫ (a_1 : Space), (u (update x i a_1) * P (update x i a_1) - r * a) ^ 2 ∂wd w
    rw [v] at this; /-> this : 0 ≤ … - ((vr (wd w) fun x_1 => u (update x i x_1) * P (update x i x_1)) + (∫ (x_1 : Space), u (update x i x_1) * P (update x i x_1) ∂wd w - r * a) ^ 2) -/ exact (le_add_of_nonneg_right (sq_nonneg _)).trans (sub_nonneg.1 this))
  --> T : (vr (Measure.pi fun x => wd w) fun x => u x * P x) ≤ ∑ i, ∫ (x : Fin 3 → Space), e i x * P x ^ 2 ∂Measure.pi fun x => wd w
  have Y(x):c^3/P x^2*(u x*P x)=c^3*(w0 x*u x) := by simp only [P,w0,Fin.prod_univ_three,exp_neg]; /-> ⊢ c ^ 3 / (rexp ‖x 0‖ * rexp ‖x 1‖ * rexp ‖x 2‖) ^ 2 * (u x * (rexp ‖x 0‖ * rexp ‖x 1‖ * rexp ‖x 2‖)) = c ^ 3 * ((rexp ‖x 0‖)⁻¹ * (rexp ‖x 1‖)⁻¹ * (rexp ‖x 2‖)⁻¹ * u x) -/ field_simp
  simp only [vr,wdpi wi wp,W,wdi m q,mul_pow,Z,Y,integral_const_mul,←Finset.mul_sum] at T
  --> T : (c ^ 3 * ∫ (a : X), u a ^ 2) - (c ^ 3) ^ 2 * (∫ (a : X), w0 a * u a) ^ 2 ≤ c ^ 3 * ∑ i, ∫ (a : X), e i a
  have U:=(HI.su fun i=>hi (ei i)).le (((eni n n).cm (8/3)).add ((hi n.sq.i).cm 4)) fun x=>by
    --> x : X  ⊢ ∑ i, e i x ≤ 8 / 3 * en u u x + 4 * u x ^ 2
    have:0≤ka/2*(∑ k,(∑ i,D (ex i k) u x)^2)+(‖x 0-x 1‖⁻¹+‖x 0-x 2‖⁻¹+‖x 1-x 2‖⁻¹)/10*u x^2 := by unfold ka; /-> ⊢ 0 ≤ 966.1 / 36434 / 2 * ∑ k, (∑ i, D (ex i k) u x) ^ 2 + … -/ positivity
    simp [e,en,kin,V,qs,lv,pj,Fin.sum_univ_three] at this ⊢; /-> this : 0 ≤ ka / 2 * ((D (ex 0 0) u x + D (ex 1 0) u x + D (ex 2 0) u x) ^ 2 + (D (ex 0 1) u x + D (ex 1 1) u x + D (ex 2 1) u x) ^ 2 + (D (ex 0 2) u x + D (ex 1 2) u x + D (ex 2 2) u x) ^ 2) + …  ⊢ (long) -/ linarith
  --> U : ∑ i, ∫ (x : X), e i x ≤ (8 / 3 * ∫ (x : X), en u u x) + 4 * ∫ (x : X), u x ^ 2
  apply le_of_mul_le_mul_left _ (pow_pos p 3)
  --> ⊢ c ^ 3 * (-9 / 8 * ∫ (x : X), u x ^ 2) ≤ c ^ 3 * ((∫ (x : X), en u u x) + …)
  linarith [mul_le_mul_of_nonneg_left U (pow_pos p 3).le]
def bu : ContDiffBump (0:ℝ) := ⟨1,2,one_pos,one_lt_two⟩
def cut (f:X→ℝ) (t:ℝ) (x:X) := bu (t*Q II x)*f x
lemma cuts {f} (h:Ni f) (t) : ContDiff ℝ (⊤:ℕ∞) (cut f t) := (bu.contDiff.comp (contDiff_const.mul (Qt II).1)).mul h.sm
lemma cutk (f) {t} (p:0<t) : HasCompactSupport (cut f t) := by
  refine HasCompactSupport.mul_right (.intro (isCompact_closedBall 0 (2/t+1)) fun x n=>bu.zero_of_le_dist ?_)
  --> x : X;  n : x ∉ Metric.closedBall 0 (2 / t + 1)  ⊢ bu.rOut ≤ dist (t * Q II x) 0
  simp only [mem_closedBall_zero_iff,not_le] at n
  --> n : 2 / t + 1 < ‖x‖
  rw [dist_zero_right]; /-> ⊢ bu.rOut ≤ ‖t * Q II x‖ -/ exact ((div_le_iff₀' p).1 (show 2/t≤Q II x by nlinarith [QIb x,sq_nonneg (‖x‖-1),norm_nonneg x])).trans (le_abs_self _)
lemma cutl {f} (h:Ni f) : Tendsto (fun t=>∫ x,cut f t x^2) (𝓝[>] 0) (𝓝 (∫ x,f x^2)) ∧ Tendsto (fun t=>∫ x,w0 x*cut f t x) (𝓝[>] 0) (𝓝 (∫ x,w0 x*f x)) ∧ Tendsto (fun t=>∫ x,en (cut f t) (cut f t) x) (𝓝[>] 0) (𝓝 (∫ x,en f f x)) := by
  have z:cut f 0=f := by ext x; /-> x : X  ⊢ cut f 0 x = f x -/ simp [cut,bu.one_of_mem_closedBall (Metric.mem_closedBall_self bu.rIn_pos.le)]
  have L(F:(X→ℝ)→ℝ)(c:Continuous fun t=>F (cut f t)):Tendsto (fun t=>F (cut f t)) (𝓝[>] 0) (𝓝 (F f)):=(c.tendsto' 0 _ (by rw [z])).mono_left nhdsWithin_le_nhds
  have C{b:ℝ→ℝ}{g:X→ℝ}(B:Bd b)(i:Integrable g):∃ F:ℝ→ℝ,Continuous F∧∀ t,HI volume (fun x=>b (t*Q II x)*g x) (F t) := by
    have I(t:ℝ):=(B.o (fun x=>t*Q II x)).im i
    --> I : ∀ (t : ℝ), Integrable (fun x => b (t * Q II x) * g x) volume
    obtain ⟨c,K,k⟩:=B
    --> c : Continuous b;  K : ℝ;  k : ∀ (x : ℝ), ‖b x‖ ≤ K
    exact ⟨_,continuous_of_dominated (fun t=>(I t).1) (fun t=>.of_forall fun x=>norm_mul_le_of_le (k _) le_rfl) (i.norm.const_mul K) (.of_forall fun x=>by fun_prop),fun t=>hi (I t)⟩
  have s:ContDiff ℝ (⊤:ℕ∞) bu:=bu.contDiff
  have b:Bd bu:=⟨s.continuous,s.continuous.bounded_above_of_compact_support bu.hasCompactSupport⟩
  have c:=s.continuous_deriv (by simp)
  --> c : Continuous (deriv ↑bu)
  have d:Bd (deriv bu):=⟨c,c.bounded_above_of_compact_support bu.hasCompactSupport.deriv⟩
  refine ⟨L (fun f=>∫ x,f x^2) ?_,L (fun f=>∫ x,w0 x*f x) ?_,L (fun f=>∫ x,en f f x) ?_⟩
  --> ⊢ Continuous fun t => ∫ (x : X), cut f t x ^ 2
  · obtain ⟨F,c,i⟩:=C b.sq h.sq.i
    --> F : ℝ → ℝ;  c : Continuous F
    --> i : ∀ (t : ℝ), HI volume (fun x => ↑bu (t * Q II x) ^ 2 * f x ^ 2) (F t)
    exact c.congr fun t=>((i t).un fun x=>mul_pow _ _ _).symm
  --> ⊢ Continuous fun t => ∫ (x : X), w0 x * cut f t x
  · obtain ⟨F,c,i⟩:=C b (w0b.im h.i)
    --> F : ℝ → ℝ;  c : Continuous F
    --> i : ∀ (t : ℝ), HI volume (fun x => ↑bu (t * Q II x) * (w0 x * f x)) (F t)
    exact c.congr fun t=>((i t).un fun x=>mul_left_comm _ _ _).symm
  --> ⊢ Continuous fun t => ∫ (x : X), en (cut f t) (cut f t) x
  have q(v):=h.tm (tD (Qt II) v)
  --> q : ∀ (v : X), Ni fun x => D v (Q II) x * f x
  have S{g:X→X→ℝ}(n:∀ v,Ni (g v)):=(HI.su fun k=>HI.su fun i=>HI.su fun j=>(hi ((q (ex i k)).mul (n (ex j k))).i).cm (((if i=j then 1 else 0)+ka)/2)).1
  --> S : ∀ {g : X → X → ℝ}, (∀ (v : X), Ni (g v)) → Integrable (fun x => ∑ i, ∑ i_1, ∑ i_2, ((if i_1 = i_2 then 1 else 0) + ka) / 2 * (D (ex i_1 i) (Q II) x * f x * g (ex i_2 i) x)) volume
  obtain ⟨F,_,i⟩:=C b.sq (eni h h).1
  --> F : ℝ → ℝ;  left✝ : Continuous F
  --> i : ∀ (t : ℝ), HI volume (fun x => ↑bu (t * Q II x) ^ 2 * en f f x) (F t)
  obtain ⟨G,_,j⟩:=C (b.mul d) (S h.d)
  --> G : ℝ → ℝ;  left✝ : Continuous G
  --> j : ∀ (t : ℝ), HI volume (fun x => ↑bu (t * Q II x) * deriv (↑bu) (t * Q II x) * ∑ i, ∑ i_1, ∑ i_2, ((if i_1 = i_2 then 1 else 0) + ka) / 2 * (D (ex i_1 i) (Q II) x * f x * D (ex i_2 i) f x)) (G t)
  obtain ⟨H,_,k⟩:=C d.sq (S q)
  --> H : ℝ → ℝ;  left✝ : Continuous H
  --> k : ∀ (t : ℝ), HI volume (fun x => deriv (↑bu) (t * Q II x) ^ 2 * ∑ i, ∑ i_1, ∑ i_2, ((if i_1 = i_2 then 1 else 0) + ka) / 2 * (D (ex i_1 i) (Q II) x * f x * (D (ex i_2 i) (Q II) x * f x))) (H t)
  refine Continuous.congr (f:=fun t=>F t+2*t*G t+t^2*H t) (by fun_prop) fun t=>((((i t).add ((j t).cm (2*t))).add ((k t).cm (t^2))).un fun x=>?_).symm
  --> t : ℝ;  x : X
  --> ⊢ en (cut f t) (cut f t) x = ↑bu (t * Q II x) ^ 2 * en f f x + 2 * t * (↑bu (t * Q II x) * deriv (↑bu) (t * Q II x) * ∑ i, ∑ i_1, ∑ i_2, ((if i_1 = i_2 then 1 else 0) + ka) / 2 * (D (ex i_1 i) (Q II) x * f x * D (ex i_2 i) f x)) + t ^ 2 * (deriv (↑bu) (t * Q II x) ^ 2 * ∑ i, ∑ i_1, ∑ i_2, ((if i_1 = i_2 then 1 else 0) + ka) / 2 * (D (ex i_1 i) (Q II) x * f x * (D (ex i_2 i) (Q II) x * f x)))
  have e(v):=Deq ((cuts h t).differentiable (by simp)) (((s.differentiable (by simp) _).hasDerivAt.comp 0 ((Dline (td (Qt II)) v x).const_mul t)).fun_mul (Dline h.df v x))
  --> e : ∀ (v : X), D v (cut f t) x = deriv (↑bu) (t * Q II (x + 0 • v)) * (t * D v (Q II) x) * f (x + 0 • v) + (↑bu ∘ fun y => t * Q II (x + y • v)) 0 * D v f x
  simp only [en,kin,e]; simp [cut,Fin.sum_univ_three]; ring
def Op (f g:X→ℝ) := Ni f ∧ ∀ u,Ni u→HI volume (fun x=>u x*g x) (∫ x,en u f x)
lemma temple {f g} (o:Op f g) {S H W l:ℝ} (s:∫ x,f x^2=S) (h:∫ x,en f f x=H) (w:HI volume (fun x=>g x^2) W) (lb:l< -9/8) (hb:H< -9/8*S) (T:W+(9/8-l)*H-9/8*l*S≤0) {u} (n:Ni u) : l*∫ x,u x^2≤∫ x,en u u x := by
  have gap{v}(n:Ni v)(z:∫ x,w0 x*v x=0):-9/8*(∫ x,v x^2)≤∫ x,en v v x := by
    obtain ⟨C,k⟩:=gapc
    --> C : ℝ
    --> k : ∀ (u : X → ℝ), ContDiff ℝ (↑⊤) u → HasCompactSupport u → -9 / 8 * ∫ (x : X), u x ^ 2 ≤ (∫ (x : X), en u u x) + C * (∫ (x : X), w0 x * u x) ^ 2
    obtain ⟨a,b,c⟩:=cutl n
    --> a : Tendsto (fun t => ∫ (x : X), cut v t x ^ 2) (𝓝[>] 0) (𝓝 (∫ (x : X), v x ^ 2))
    --> b : Tendsto (fun t => ∫ (x : X), w0 x * cut v t x) (𝓝[>] 0) (𝓝 (∫ (x : X), w0 x * v x))
    --> c : Tendsto (fun t => ∫ (x : X), en (cut v t) (cut v t) x) (𝓝[>] 0) (𝓝 (∫ (x : X), en v v x))
    simpa [z] using le_of_tendsto_of_tendsto (a.const_mul (-9/8)) (c.add ((b.pow 2).const_mul C)) (eventually_nhdsWithin_of_forall fun t p=>k _ (cuts n t) (cutk v p))
  have m:=o.1
  --> m : Ni f
  have z:∫ x,w0 x*f x≠0:=fun z=>by have:=gap m z; rw [s,h] at this; /-> z : ∫ (x : X), w0 x * f x = 0;  this : -9 / 8 * S ≤ H  ⊢ False -/ linarith
  obtain ⟨c,z⟩:∃ c,(∫ x,w0 x*u x)+c*∫ x,w0 x*f x=0:=⟨-(∫ x,w0 x*u x)/∫ x,w0 x*f x,by rw [div_mul_cancel₀ _ z]; /-> ⊢ (∫ (x : X), w0 x * u x) + -∫ (x : X), w0 x * u x = 0 -/ ring⟩
  have G:=gap (n.add (m.cm c)) ((((hi (w0b.im n.i)).add ((hi (w0b.im m.i)).cm c)).un fun x=>by ring).trans z)
  --> G : -9 / 8 * ∫ (x : X), (u x + c * f x) ^ 2 ≤ ∫ (x : X), en (fun x => u x + c * f x) (fun x => u x + c * f x) x
  have uu:=hi n.sq.i; have uf:=hi (n.mul m).i; have ff:=hi m.sq.i
  --> uu : HI volume (fun x => u x ^ 2) (∫ (x : X), u x ^ 2)
  --> uf : HI volume (fun x => u x * f x) (∫ (x : X), u x * f x)
  --> ff : HI volume (fun x => f x ^ 2) (∫ (x : X), f x ^ 2)
  rw [((uu.add (uf.cm (2*c))).add (ff.cm (c^2))).un (g:=fun x=>(u x+c*f x)^2) (fun x=>by ring),(((eni n n).add ((eni n m).cm (2*c))).add ((eni m m).cm (c^2))).un (g:=en _ _) (fun x=>by
    --> G : -9 / 8 * (((∫ (x : X), u x ^ 2) + 2 * c * ∫ (x : X), u x * f x) + c ^ 2 * ∫ (x : X), f x ^ 2) ≤ …
    --> x : X
    --> ⊢ en (fun x => u x + c * f x) (fun x => u x + c * f x) x = en u u x + 2 * c * en u f x + c ^ 2 * en f f x
    have e(v):=Deq (n.add (m.cm c)).df ((Dline n.df v x).fun_add ((Dline m.df v x).const_mul c))
    --> e : ∀ (v : X), D v (fun x => u x + c * f x) x = D v u x + c * D v f x
    simp [en,kin,e,Fin.sum_univ_three]; ring),s,h] at G
  --> G : -9 / 8 * (((∫ (x : X), u x ^ 2) + 2 * c * ∫ (x : X), u x * f x) + c ^ 2 * S) ≤ ((∫ (x : X), en u u x) + 2 * c * ∫ (x : X), en u f x) + c ^ 2 * H
  obtain ⟨t,e⟩:∃ t,(∫ x,en u f x)+9/8*(∫ x,u x*f x)=t*(H+9/8*S):=⟨_,(div_mul_cancel₀ _ (by linarith)).symm⟩
  obtain ⟨d,p,rfl⟩:∃ d>0,l= -9/8-d:=⟨-9/8-l,by linarith,by ring⟩
  --> ⊢ (-9 / 8 - d) * ∫ (x : X), u x ^ 2 ≤ ∫ (x : X), en u u x
  have K:=(((o.2 u n).add (uf.cm (9/8))).cm (-2*d*t)).le ((uu.cm (d^2)).add (((w.add ((o.2 f m).cm (9/4))).add (ff.cm (81/64))).cm (t^2))) fun x=>by linarith [sq_nonneg (d*u x+t*(g x+9/8*f x))]
  --> K : -2 * d * t * ((∫ (x : X), en u f x) + 9 / 8 * ∫ (x : X), u x * f x) ≤ (d ^ 2 * ∫ (x : X), u x ^ 2) + t ^ 2 * ((W + 9 / 4 * ∫ (x : X), en f f x) + 81 / 64 * ∫ (x : X), f x ^ 2)
  rw [s,h,e] at K
  --> K : -2 * d * t * (t * (H + 9 / 8 * S)) ≤ (d ^ 2 * ∫ (x : X), u x ^ 2) + t ^ 2 * (W + 9 / 4 * H + 81 / 64 * S)
  rw [eq_sub_of_add_eq e] at G
  --> G : … ≤ (∫ (x : X), en u u x) + 2 * c * (t * (H + 9 / 8 * S) - 9 / 8 * ∫ (x : X), u x * f x) + c ^ 2 * H
  apply le_of_mul_le_mul_left _ p
  --> ⊢ d * ((-9 / 8 - d) * ∫ (x : X), u x ^ 2) ≤ d * ∫ (x : X), en u u x
  linarith [mul_le_mul_of_nonneg_left G p.le,mul_le_mul_of_nonneg_left T (sq_nonneg t),mul_le_mul_of_nonneg_left hb.le (show 0≤d*(c+t)^2 by positivity)]
lemma Op.lin {f g a b} (h:Op f g) (k:Op a b) (c:ℝ) : Op (fun x=>c*f x+a x) (fun x=>c*g x+b x) := by
  have m:=(h.1.cm c).add k.1
  --> m : Ni fun x => c * f x + a x
  refine ⟨m,fun u n=>(((h.2 u n).cm c).add (k.2 u n)).eq (fun x=>by ring) ((((eni n h.1).cm c).add (eni n k.1)).un fun x=>?_).symm⟩
  --> u : X → ℝ;  n : Ni u;  x : X  ⊢ en u (fun x => c * f x + a x) x = c * en u f x + en u a x
  have e(v):=Deq m.df (((Dline h.1.df v x).const_mul c).fun_add (Dline k.1.df v x))
  --> e : ∀ (v : X), D v (fun x => c * f x + a x) x = c * D v f x + D v a x
  simp only [en,kin,e,Fin.sum_univ_three]; ring
lemma Op.sum {I:Type} (s:Finset I) (c:I→ℝ) {f g:I→X→ℝ} (h:∀ i∈s,Op (f i) (g i)) : Op (fun x=>∑ i∈s,c i*f i x) (fun x=>∑ i∈s,c i*g i x) := by
  classical
  induction s using Finset.induction with
  --> h : ∀ i ∈ ∅, Op (f i) (g i)  ⊢ Op (fun x => ∑ i ∈ ∅, c i * f i x) fun x => ∑ i ∈ ∅, c i * g i x
  | empty => exact ⟨nix contDiff_const .zero,fun u _=>by simp [HI,en,kin,D]⟩
  --> i : I;  n : i ∉ s
  --> ih : (∀ i ∈ s, Op (f i) (g i)) → Op (fun x => ∑ i ∈ s, c i * f i x) fun x => ∑ i ∈ s, c i * g i x
  --> h : ∀ i_1 ∈ insert i s, Op (f i_1) (g i_1)
  --> ⊢ Op (fun x => ∑ i ∈ insert i s, c i * f i x) fun x => ∑ i ∈ insert i s, c i * g i x
  | insert i s n ih => simp only [Finset.sum_insert n]; /-> ⊢ Op (fun x => c i * f i x + ∑ i ∈ s, c i * f i x) fun x => c i * g i x + ∑ i ∈ s, c i * g i x -/ exact (h i (by simp)).lin (ih fun j m=>h j (by simp [m])) _
lemma opg {A} (h:PD A) : Op (gs A) (hg A) := by
  have m:=h.ni
  --> m : Ni (gs A)
  let B(v x:X):=Q A (x+v)-Q A x-Q A v
  have d(v):D v (gs A)=fun x=> -B v x*gs A x := by
    unfold gs; rw [Dexp (td (Qt A))]; ext x
    --> x : X  ⊢ -D v (Q A) x * rexp (-Q A x) = -B v x * rexp (-Q A x)
    rw [Deq (td (Qt A)) (cub (Q A x) (B v x) (Q A v) 0 fun s=>by simp [B,Q,dot,Fin.sum_univ_three]; ring)]
  have dd(v w x):D w (D v (gs A)) x=(B v x*B w x-B v w)*gs A x := by
    have b:Differentiable ℝ fun x=> -B v x := by have:=td (Qt A); simp only [B]; /-> this : Differentiable ℝ (Q A)  ⊢ Differentiable ℝ fun x => -(Q A (x + v) - Q A x - Q A v) -/ fun_prop
    rw [d,Dmul b m.df,d]; dsimp only
    --> ⊢ D w (fun x => -B v x) x * gs A x + -B v x * (-B w x * gs A x) = (B v x * B w x - B v w) * gs A x
    rw [Deq b (cub (-B v x) (-B v w) 0 0 fun s=>by simp [B,Q,dot,Fin.sum_univ_three]; ring)]; /-> ⊢ -B v w * gs A x + -B v x * (-B w x * gs A x) = (B v x * B w x - B v w) * gs A x -/ ring
  have b(i k x):B (ex i k) x=2*∑ j,(![![A 0,A 3,A 4],![A 3,A 1,A 5],![A 4,A 5,A 2]]:Fin 3→Fin 3→ℝ) i j*x j k := by
    fin_cases i <;> fin_cases k <;> simp [B,Q,dot,ex,ee,Fin.sum_univ_three] <;> ring
  refine ⟨m,fun u n=>((eni n m).add (HI.su fun k=>HI.su fun i=>HI.su fun j=>HI.cm ⟨((n.mul (m.d (ex j k))).d (ex i k)).i,(n.mul (m.d _)).z _⟩ (-((if i=j then 1 else 0)+ka)/2))).eq (fun x=>?_) (by simp)⟩
  --> u : X → ℝ;  n : Ni u;  x : X
  --> ⊢ en u (gs A) x + ∑ i, ∑ i_1, ∑ i_2, -((if i_1 = i_2 then 1 else 0) + ka) / 2 * D (ex i_1 i) (fun x => u x * D (ex i_2 i) (gs A) x) x = u x * hg A x
  simp only [Dmul n.df (m.d _).df,dd,b,en,kin,hg]
  simp [Fin.sum_univ_three,tt,cc,Q,dot,ex,ee]; ring
def px (s:Fin 6) (x:X) : X := fun i=>x (p3 s i)
def iv : Fin 6→Fin 6 := ![0,1,2,4,3,5]
lemma Qp (s A x) : Q A (px (iv s) x)=Q (pm s A) x := by
  refine Finset.sum_congr rfl fun k _=>?_
  --> k : Fin 3;  x✝ : k ∈ Finset.univ
  --> ⊢ dot A ![(px (iv s) x 0).ofLp k ^ 2, (px (iv s) x 1).ofLp k ^ 2, (px (iv s) x 2).ofLp k ^ 2, (px (iv s) x 0).ofLp k * (px (iv s) x 1).ofLp k, (px (iv s) x 0).ofLp k * (px (iv s) x 2).ofLp k, (px (iv s) x 1).ofLp k * (px (iv s) x 2).ofLp k] = dot (pm s A) ![(x 0).ofLp k ^ 2, (x 1).ofLp k ^ 2, (x 2).ofLp k ^ 2, (x 0).ofLp k * (x 1).ofLp k, (x 0).ofLp k * (x 2).ofLp k, (x 1).ofLp k * (x 2).ofLp k]
  fin_cases s <;> simp [dot,pm,px,p3,iv] <;> ring
def Cv (F:Mt→X→ℝ) := ∀ s A x,F A (px (iv s) x)=F (pm s A) x
lemma gsv : Cv gs := fun s A x=>by simp only [gs,Qp]
lemma hgv : Cv hg := fun s A x=>by
  --> ⊢ hg A (px (iv s) x) = hg (pm s A) x
  have a:tt (pm s A)=tt A := by unfold tt; /-> ⊢ 3 * (pm s A 0 + pm s A 1 + pm s A 2 + ka * (pm s A 0 + pm s A 3 + pm s A 4 + (pm s A 3 + pm s A 1 + pm s A 5) + (pm s A 4 + pm s A 5 + pm s A 2))) = 3 * (A 0 + A 1 + A 2 + ka * (A 0 + A 3 + A 4 + (A 3 + A 1 + A 5) + (A 4 + A 5 + A 2))) -/ fin_cases s <;> simp [pm,-mul_eq_mul_left_iff] <;> ring
  have b:cc (pm s A)=pm s (cc A) := by ext k; /-> k : Fin 6  ⊢ cc (pm s A) k = pm s (cc A) k -/ fin_cases s <;> fin_cases k <;> simp [cc,pm,-mul_eq_mul_left_iff] <;> ring
  have c:V (px (iv s) x)=V x := by
    fin_cases s <;> simp [V,qs,lv,pj,px,p3,iv,norm_sub_rev (x 1) (x 0),norm_sub_rev (x 2) (x 0),norm_sub_rev (x 2) (x 1)] <;> ring
  simp only [hg,a,b,c,Qp,gsv s]
lemma pms (F:Mt→ℝ) (s A) : ∑ t,F (pm s (pm t A))=∑ t,F (pm t A) := by
  refine Fintype.sum_bijective (ml s) (by revert s; decide) _ _ fun t=>congrArg F (funext fun k=>congrArg A ?_)
  --> t k : Fin 6
  --> ⊢ ![![0, 1, 2, 3, 4, 5], ![0, 2, 1, 4, 3, 5], ![1, 0, 2, 3, 5, 4], ![1, 2, 0, 5, 3, 4], ![2, 0, 1, 4, 5, 3], ![2, 1, 0, 5, 4, 3]] t (![![0, 1, 2, 3, 4, 5], ![0, 2, 1, 4, 3, 5], ![1, 0, 2, 3, 5, 4], ![1, 2, 0, 5, 3, 4], ![2, 0, 1, 4, 5, 3], ![2, 1, 0, 5, 4, 3]] s k) = ![![0, 1, 2, 3, 4, 5], ![0, 2, 1, 4, 3, 5], ![1, 0, 2, 3, 5, 4], ![1, 2, 0, 5, 3, 4], ![2, 0, 1, 4, 5, 3], ![2, 1, 0, 5, 4, 3]] (ml s t) k
  revert s t k; /-> ⊢ ∀ (s t k : Fin 6), … -/ decide
lemma pxi (s) {f:X→ℝ} {a} (h:HI volume f a) : HI volume (fun x=>f (px s x)) a := by
  have b:Bijective (p3 s) := by revert s; /-> ⊢ ∀ (s : Fin 6), Bijective (p3 s) -/ decide
  have m:=(volume_measurePreserving_piCongrLeft (fun _:Fin 3=>Space) (.ofBijective _ b)).symm
  --> m : MeasurePreserving (⇑(MeasurableEquiv.piCongrLeft (fun x => Space) (Equiv.ofBijective (p3 s) b)).symm) volume volume
  exact ⟨m.integrable_comp_of_integrable h.1,(m.integral_comp' f).trans h.2⟩
def AA (i:ℕ) : Mt := fun k=>Numerics.a i k
def tr (F:Mt→X→ℝ) (x:X) := ∑ i∈.range Numerics.n,Numerics.co i*∑ s,F (pm s (AA i)) x
lemma pm0 (A) : pm 0 A=A := by ext k; /-> k : Fin 6  ⊢ pm 0 A k = A k -/ fin_cases k <;> rfl
def sm (K:Mt→Mt→ℝ) := ∑ i∈.range Numerics.n,∑ j∈.range (i+1),Numerics.co i*Numerics.co j*(if j=i then 1 else 2)*∑ s,K (pm 0 (AA i)) (pm s (AA j))
def db (k:Mt→Mt→ℝ) := ∑ i∈.range Numerics.n,∑ j∈.range Numerics.n,Numerics.co i*Numerics.co j*∑ s,∑ t,k (pm s (AA i)) (pm t (AA j))
lemma trm (F G x) : db (fun A B=>F A x*G B x)=tr F x*tr G x := by
  rw [tr,tr,Finset.sum_mul_sum]; refine Finset.sum_congr rfl fun i _=>Finset.sum_congr rfl fun j _=>?_
  --> i : ℕ;  x✝¹ : i ∈ Finset.range Numerics.n;  j : ℕ;  x✝ : j ∈ Finset.range Numerics.n
  --> ⊢ Numerics.co i * Numerics.co j * ∑ s, ∑ t, (fun A B => F A x * G B x) (pm s (AA i)) (pm t (AA j)) = (Numerics.co i * ∑ s, F (pm s (AA i)) x) * (Numerics.co j * ∑ s, G (pm s (AA j)) x)
  rw [←Finset.sum_mul_sum]; /-> ⊢ Numerics.co i * Numerics.co j * ((∑ i_1, F (pm i_1 (AA i)) x) * ∑ j_1, G (pm j_1 (AA j)) x) = … -/ ring
lemma dba (f g:Mt→Mt→ℝ) : db (fun A B=>f A B+g A B)=db f+db g := by simp only [db,Finset.sum_add_distrib,mul_add]
lemma tri (f:ℕ→ℕ→ℝ) (h:∀ i j,f i j=f j i) (n) : ∑ i∈.range n,∑ j∈.range n,f i j=∑ i∈.range n,∑ j∈.range (i+1),(if j=i then 1 else 2)*f i j := …  -- left out, as it's proved elsewhere
lemma dbi (p:∀ i<Numerics.n,∀ s,PD (pm s (AA i))) (k:Mt→Mt→X→ℝ) (K:Mt→Mt→ℝ) (h:∀ A B,PD (A+B)→HI volume (k A B) (c0*K A B)) (y:∀ A B x,k A B x=k B A x) (v:∀ s A B x,k A B (px (iv s) x)=k (pm s A) (pm s B) x) : HI volume (fun x=>db (k · · x)) (6*c0*sm K) := by
  refine (HI.sum (.range Numerics.n) fun i a=>HI.sum (.range (i+1)) fun j b=>(HI.su fun s=>pxi (iv s) (HI.su fun t=>h _ _ ((p i (by simpa using a) 0).add (p j (by simp at a b; omega) t)))).cm (Numerics.co i*Numerics.co j*(if j=i then 1 else 2))).eq (fun x=>?_) ?_
  --> x : X
  --> ⊢ ∑ i ∈ Finset.range Numerics.n, ∑ i_1 ∈ Finset.range (i + 1), (Numerics.co i * Numerics.co i_1 * if i_1 = i then 1 else 2) * ∑ i_2, ∑ i_3, k (pm 0 (AA i)) (pm i_3 (AA i_1)) (px (iv i_2) x) = db fun x1 x2 => k x1 x2 x
  · rw [db,tri _ (fun i j=>by rw [Finset.sum_comm,mul_comm (Numerics.co i)]; congr 1; /-> i j : ℕ  ⊢ ∑ y, ∑ x_1, k (pm x_1 (AA i)) (pm y (AA j)) x = ∑ s, ∑ t, k (pm s (AA j)) (pm t (AA i)) x -/ exact Finset.sum_congr rfl fun _ _=>Finset.sum_congr rfl fun _ _=>y _ _ _)]
    --> ⊢ … = ∑ i ∈ Finset.range Numerics.n, ∑ j ∈ Finset.range (i + 1), (if j = i then 1 else 2) * (Numerics.co i * Numerics.co j * ∑ s, ∑ t, k (pm s (AA i)) (pm t (AA j)) x)
    refine Finset.sum_congr rfl fun i _=>Finset.sum_congr rfl fun j _=>?_
    --> i : ℕ;  x✝¹ : i ∈ Finset.range Numerics.n;  j : ℕ;  x✝ : j ∈ Finset.range (i + 1)
    --> ⊢ (Numerics.co i * Numerics.co j * if j = i then 1 else 2) * ∑ i_1, ∑ i_2, k (pm 0 (AA i)) (pm i_2 (AA j)) (px (iv i_1) x) = …
    simp only [v,pm0,fun A=>pms (k A · x)]; /-> ⊢ … * ∑ x_1, ∑ t, k (pm x_1 (AA i)) (pm t (AA j)) x = (if j = i then 1 else 2) * (Numerics.co i * Numerics.co j * ∑ x_1, ∑ t, k (pm x_1 (AA i)) (pm t (AA j)) x) -/ ring
  --> ⊢ ∑ i ∈ Finset.range Numerics.n, ∑ i_1 ∈ Finset.range (i + 1), (Numerics.co i * Numerics.co i_1 * if i_1 = i then 1 else 2) * ∑ i_2, ∑ i_3, c0 * K (pm 0 (AA i)) (pm i_3 (AA i_1)) = 6 * c0 * sm K
  · rw [sm,Finset.mul_sum]; refine Finset.sum_congr rfl fun i _=>?_
    --> i : ℕ;  x✝ : i ∈ Finset.range Numerics.n
    --> ⊢ … = 6 * c0 * ∑ j ∈ Finset.range (i + 1), (Numerics.co i * Numerics.co j * if j = i then 1 else 2) * ∑ s, K (pm 0 (AA i)) (pm s (AA j))
    rw [Finset.mul_sum]; refine Finset.sum_congr rfl fun j _=>?_
    --> j : ℕ;  x✝ : j ∈ Finset.range (i + 1)
    --> ⊢ … * ∑ i_1, ∑ i_2, c0 * K (pm 0 (AA i)) (pm i_2 (AA j)) = 6 * c0 * ((Numerics.co i * Numerics.co j * if j = i then 1 else 2) * ∑ s, K (pm 0 (AA i)) (pm s (AA j)))
    simp only [Fin.sum_univ_six]; ring
lemma core (p:∀ i<Numerics.n,∀ s,PD (pm s (AA i))) {l U:ℝ} (lb:l< -9/8) (hb:sm K1/2< -9/8*sm K0) (T:sm K2+(9/8-l)*(sm K1/2)-9/8*l*sm K0≤0) (ub:sm K1/2<U*sm K0) : (∀ u,Ni u→l*∫ x,u x^2≤∫ x,en u u x) ∧ ∃ u,ContDiff ℝ (⊤:ℕ∞) u∧HasCompactSupport u∧(∀ s x,u (px (iv s) x)=u x)∧∫ x,en u u x<U*∫ x,u x^2 := by
  have o:Op (tr gs) (tr hg):=Op.sum _ _ fun i m=>by simpa only [one_mul] using Op.sum .univ (fun _=>1) fun s _=>opg (p i (by simpa using m) s)
  have a:=dbi p _ _ @J0 (by intros; ring) (fun s=>by simp [gsv s])
  --> a : HI volume (fun x => db fun x1 x2 => gs x1 x * gs x2 x) (6 * c0 * sm K0)
  have b:=dbi p _ _ @J1 (by intros; ring) (fun s=>by simp [gsv s,hgv s])
  --> b : HI volume (fun x => db fun x1 x2 => gs x1 x * hg x2 x + hg x1 x * gs x2 x) (6 * c0 * sm K1)
  have c:=dbi p _ _ @J2 (by intros; ring) (fun s=>by simp [hgv s])
  --> c : HI volume (fun x => db fun x1 x2 => hg x1 x * hg x2 x) (6 * c0 * sm K2)
  simp only [dba,trm,←pow_two] at a b c
  --> a : HI volume (fun x => tr gs x ^ 2) (6 * c0 * sm K0)
  --> b : HI volume (fun x => tr gs x * tr hg x + tr hg x * tr gs x) (6 * c0 * sm K1)
  --> c : HI volume (fun x => tr hg x ^ 2) (6 * c0 * sm K2)
  have h:=(o.2 _ o.1).2.symm.trans ((b.cm (1/2)).un fun x=>by ring)
  --> h : ∫ (x : X), en (tr gs) (tr gs) x = 1 / 2 * (6 * c0 * sm K1)
  have z:0<6*c0 := by unfold c0; /-> ⊢ 0 < 6 * (π * √π) ^ 3 -/ positivity
  refine ⟨fun u=>temple o a.2 h c lb (by linarith [mul_lt_mul_of_pos_left hb z]) (by linarith [mul_le_mul_of_nonneg_left T z.le]),?_⟩
  --> ⊢ ∃ u, ContDiff ℝ (↑⊤) u ∧ HasCompactSupport u ∧ (∀ (s : Fin 6) (x : X), u (px (iv s) x) = u x) ∧ ∫ (x : X), en u u x < U * ∫ (x : X), u x ^ 2
  obtain ⟨A,_,B⟩:=cutl o.1
  --> A : Tendsto (fun t => ∫ (x : X), cut (tr gs) t x ^ 2) (𝓝[>] 0) (𝓝 (∫ (x : X), tr gs x ^ 2))
  --> left✝ : Tendsto (fun t => ∫ (x : X), w0 x * cut (tr gs) t x) (𝓝[>] 0) (𝓝 (∫ (x : X), w0 x * tr gs x))
  --> B : Tendsto (fun t => ∫ (x : X), en (cut (tr gs) t) (cut (tr gs) t) x) (𝓝[>] 0) (𝓝 (∫ (x : X), en (tr gs) (tr gs) x))
  obtain ⟨t,e,q⟩:=((B.eventually_lt (A.const_mul U) (by rw [h,a.2]; linarith [mul_lt_mul_of_pos_left ub z])).and self_mem_nhdsWithin).exists
  --> t : ℝ;  e : ∫ (x : X), en (cut (tr gs) t) (cut (tr gs) t) x < U * ∫ (x : X), cut (tr gs) t x ^ 2
  --> q : 0 < t
  refine ⟨_,cuts o.1 t,cutk _ q,fun s x=>?_,e⟩
  --> s : Fin 6;  x : X  ⊢ cut (tr gs) t (px (iv s) x) = cut (tr gs) t x
  have:pm s II=II := by ext k; /-> k : Fin 6  ⊢ pm s II k = II k -/ fin_cases s <;> fin_cases k <;> rfl
  simp only [cut,Qp,this,tr,gsv s,pms (gs · x)]
open Numerics (ka)
abbrev Z := Fin 4→Space
def cl : Z≃ₗ[ℝ]X×Space where
  toFun z := (fun i=>(9661:ℝ)•(z i.castSucc-z 3),(9661/393323:ℝ)•(z 0+z 1+z 2)+(364340/393323:ℝ)•z 3)
  invFun p := fun i=>p.2-(1/393323:ℝ)•(p.1 0+p.1 1+p.1 2)+(1/9661:ℝ)•(![p.1 0,p.1 1,p.1 2,0]:Z) i
  map_add' a b := by ext <;> simp <;> ring
  map_smul' a b := by ext <;> simp <;> ring
  left_inv z := by ext i k; /-> i : Fin 4;  k : Fin 3  ⊢ ((fun p i => p.2 - (1 / 393323) • (p.1 0 + p.1 1 + p.1 2) + (1 / 9661) • ![p.1 0, p.1 1, p.1 2, 0] i) ((fun z => (fun i => 9661 • (z i.castSucc - z 3), (9661 / 393323) • (z 0 + z 1 + z 2) + (364340 / 393323) • z 3)) z) i).ofLp k = (z i).ofLp k -/ fin_cases i <;> simp <;> ring
  right_inv p := by
    --> ⊢ (fun z => (fun i => 9661 • (z i.castSucc - z 3), (9661 / 393323) • (z 0 + z 1 + z 2) + (364340 / 393323) • z 3)) ((fun p i => p.2 - (1 / 393323) • (p.1 0 + p.1 1 + p.1 2) + (1 / 9661) • ![p.1 0, p.1 1, p.1 2, 0] i) p) = p
    refine Prod.ext ?_ ?_
    --> ⊢ (… …).1 = p.1
    · ext i k; /-> i k : Fin 3  ⊢ (… i).ofLp k = (p.1 i).ofLp k -/ fin_cases i <;> simp <;> ring
    --> ⊢ (… …).2 = p.2
    · ext k; simp; /-> k : Fin 3  ⊢ (long) -/ ring
def cm := cl.toContinuousLinearEquiv
lemma cma (z) : cm z=(fun i:Fin 3=>(9661:ℝ)•(z i.castSucc-z 3),(9661/393323:ℝ)•(z 0+z 1+z 2)+(364340/393323:ℝ)•z 3) := rfl
instance : (volume:Measure (X×Space)).IsAddHaarMeasure := Measure.prod.instIsAddHaarMeasure _ _
lemma cmi : ∃ c>0,∀ f:X×Space→ℝ,∫ z,f (cm z)=c*∫ p,f p := by
  have : (volume:Measure Z).IsAddHaarMeasure := Measure.pi.isAddHaarMeasure _
  have := cm.isAddHaarMeasure_map (volume:Measure Z)
  --> this : (Measure.map (⇑cm) volume).IsAddHaarMeasure
  have e:=Measure.isAddLeftInvariant_eq_smul (volume.map cm) volume
  --> e : Measure.map (⇑cm) volume = (Measure.map (⇑cm) volume).addHaarScalarFactor volume • volume
  have p:=Measure.addHaarScalarFactor_pos_of_isAddHaarMeasure (volume.map cm) volume
  --> p : 0 < (Measure.map (⇑cm) volume).addHaarScalarFactor volume
  generalize Measure.addHaarScalarFactor (volume.map cm) volume=c at e p
  --> c : NNReal;  e : Measure.map (⇑cm) volume = c • volume;  p : 0 < c
  refine ⟨c,p,fun f=>(integral_map_equiv cm.toHomeomorph.toMeasurableEquiv f).symm.trans ?_⟩
  --> f : X × Space → ℝ
  --> ⊢ ∫ (y : X × Space), f y ∂Measure.map (⇑cm.toHomeomorph.toMeasurableEquiv) volume = ↑c * ∫ (p : X × Space), f p
  change ∫ p,f p ∂volume.map cm=_
  --> ⊢ ∫ (p : X × Space), f p ∂Measure.map (⇑cm) volume = ↑c * ∫ (p : X × Space), f p
  rw [e,integral_smul_nnreal_measure]; /-> ⊢ c • ∫ (x : X × Space), f x ∂volume = ↑c * ∫ (p : X × Space), f p -/ rfl
def er (F:X×Space→ℝ) (p:X×Space) := en (fun x=>F (x,p.2)) (fun x=>F (x,p.2)) p.1
def ec (F:X×Space→ℝ) (p:X×Space) := ∑ k,D (0,ee k) F p^2
lemma Dl {F:X×Space→ℝ} (d:Differentiable ℝ F) (v x R) : D v (fun x=>F (x,R)) x=D (v,0) F (x,R) := Deq (by fun_prop) (by simpa using Dline d (v,0) (x,R))
lemma pw {F:X×Space→ℝ} (d:Differentiable ℝ F) (z) : kinetic particles.mass (fun z=>F (cm z)) z+particles.potential z*F (cm z)^2=96610*er F (cm z)+5/393323*ec F (cm z) := by
  have v:particles.potential z=96610*V (cm z).1 := by
    simp only [particles,moving,←Finset.filter_gt_eq_Iio,Finset.sum_filter,Fin.sum_univ_four]
    simp [nuclearRepulsion,V,qs,lv,pj,cma,←smul_sub,norm_smul,norm_sub_rev (z 3),norm_sub_rev (z 1) (z 0),norm_sub_rev (z 2) (z 0),norm_sub_rev (z 2) (z 1)]; /-> ⊢ ‖z 0 - z 1‖⁻¹ + (‖z 0 - z 2‖⁻¹ + ‖z 1 - z 2‖⁻¹) + (-10 / ‖z 0 - z 3‖ + -10 / ‖z 1 - z 3‖ + -10 / ‖z 2 - z 3‖) = 96610 * ((‖z 0 - z 1‖⁻¹ * 9661⁻¹ + ‖z 0 - z 2‖⁻¹ * 9661⁻¹ + ‖z 1 - z 2‖⁻¹ * 9661⁻¹) / 10 - (‖z 0 - z 3‖⁻¹ * 9661⁻¹ + ‖z 1 - z 3‖⁻¹ * 9661⁻¹ + ‖z 2 - z 3‖⁻¹ * 9661⁻¹)) -/ ring
  have a(v):fderiv ℝ (fun z=>F (cm z)) z v=fderiv ℝ F (cm z) (cm v):=congrArg (· v) ((d _).hasFDerivAt.comp z cm.hasFDerivAt).fderiv
  have b(i k):cm (Pi.single i (EuclideanSpace.single k 1))=(9661:ℝ)•(![(ex 0 k,0),(ex 1 k,0),(ex 2 k,0),-((ex 0 k,0)+(ex 1 k,0)+(ex 2 k,0))]:Fin 4→X×Space) i+((![9661,9661,9661,364340]:Y) i/393323)•((0,ee k):X×Space) := by
    rw [cma]; refine Prod.ext (funext fun j=>?_) ?_
    --> j : Fin 3
    --> ⊢ (fun i_1 => 9661 • (Pi.single i (EuclideanSpace.single k 1) i_1.castSucc - Pi.single i (EuclideanSpace.single k 1) 3), (9661 / 393323) • (Pi.single i (EuclideanSpace.single k 1) 0 + Pi.single i (EuclideanSpace.single k 1) 1 + Pi.single i (EuclideanSpace.single k 1) 2) + (364340 / 393323) • Pi.single i (EuclideanSpace.single k 1) 3).1 j = (… + …).1 j
    · fin_cases i <;> fin_cases j <;> simp [ex,ee]
    --> ⊢ (fun i_1 => 9661 • (Pi.single i (EuclideanSpace.single k 1) i_1.castSucc - Pi.single i (EuclideanSpace.single k 1) 3), (9661 / 393323) • (Pi.single i (EuclideanSpace.single k 1) 0 + Pi.single i (EuclideanSpace.single k 1) 1 + Pi.single i (EuclideanSpace.single k 1) 2) + (364340 / 393323) • Pi.single i (EuclideanSpace.single k 1) 3).2 = (… + …).2
    · fin_cases i <;> simp [ee]
  rw [v]
  --> ⊢ … + 96610 * V (cm z).1 * F (cm z) ^ 2 = …
  simp only [kinetic,a,b,Fin.sum_univ_four,Matrix.cons_val,map_add,map_smul,map_neg,er,en,kin,Dl d,ec]
  simp [D,Fin.sum_univ_three,particles,moving,ka]; ring
lemma eri {F:X×Space→ℝ} (s:ContDiff ℝ (⊤:ℕ∞) F) (k:HasCompactSupport F) : Integrable (er F)∧Integrable (ec F) := by
  have c(v):Continuous (D v F):=(tD (k.hasTemperateGrowth s) v).1.continuous
  have I(v w):Integrable fun p=>D v F p*D w F p:=((c v).mul (c w)).integrable_of_hasCompactSupport (k.fderiv_apply ℝ v).mul_right
  refine ⟨?_,integrable_finset_sum _ fun k _=>by simpa only [pow_two] using I _ _⟩
  --> ⊢ Integrable (er F) volume
  unfold er; simp only [en,kin,Dl (s.differentiable (by simp))]
  --> ⊢ Integrable (fun p => ∑ x, ∑ x_1, ∑ x_2, ((if x_1 = x_2 then 1 else 0) + ka) / 2 * (D (ex x_1 x, 0) F (p.1, p.2) * D (ex x_2 x, 0) F (p.1, p.2)) + V p.1 * (F (p.1, p.2) * F (p.1, p.2))) volume
  refine (HI.su fun k=>HI.su fun i=>HI.su fun j=>(hi (I (ex i k,0) (ex j k,0))).cm _).1.add ?_
  --> ⊢ Integrable (fun p => V p.1 * (F (p.1, p.2) * F (p.1, p.2))) volume
  have p:PD II := by simp [PD,II,dt,ad]
  have g:Integrable fun x:Space=>exp (-1*‖x‖^2):=.of_integral_ne_zero (by rw [GaussianFourier.integral_rexp_neg_mul_sq_norm one_pos]; /-> ⊢ (π / 1) ^ (↑(Module.finrank ℝ Space) / 2) ≠ 0 -/ positivity)
  have C:Continuous fun p=>F p*(F p/(gs II p.1*exp (-1*‖p.2‖^2))):=s.continuous.mul (s.continuous.div (by fun_prop) fun p=>by unfold gs; /-> p : X × Space  ⊢ rexp (-Q II p.1) * rexp (-1 * ‖p.2‖ ^ 2) ≠ 0 -/ positivity)
  obtain ⟨B,b⟩:=C.bounded_above_of_compact_support k.mul_right
  --> B : ℝ;  b : ∀ (x : X × Space), ‖F x * (F x / (gs II x.1 * rexp (-1 * ‖x.2‖ ^ 2)))‖ ≤ B
  exact ((p.ni.v.mul_prod g).bdd_mul C.aestronglyMeasurable (.of_forall b)).congr (.of_forall fun p=>by simp only [gs]; /-> p : X × Space  ⊢ F p * (F p / (rexp (-Q II p.1) * rexp (-1 * ‖p.2‖ ^ 2))) * (V p.1 * rexp (-Q II p.1) * rexp (-1 * ‖p.2‖ ^ 2)) = … -/ field_simp)
lemma fin {l U:ℝ} (h:(∀ u,Ni u→l*∫ x,u x^2≤∫ x,en u u x) ∧ ∃ u,ContDiff ℝ (⊤:ℕ∞) u∧HasCompactSupport u∧(∀ s x,u (px (iv s) x)=u x)∧∫ x,en u u x<U*∫ x,u x^2) : 96610*l≤quantity∧quantity<96610*U := by
  obtain ⟨L,u,s,k,y,e⟩:=h
  --> L : ∀ (u : X → ℝ), Ni u → l * ∫ (x : X), u x ^ 2 ≤ ∫ (x : X), en u u x;  u : X → ℝ
  --> s : ContDiff ℝ (↑⊤) u;  k : HasCompactSupport u;  y : ∀ (s : Fin 6) (x : X), u (px (iv s) x) = u x
  --> e : ∫ (x : X), en u u x < U * ∫ (x : X), u x ^ 2
  obtain ⟨c,p,C⟩:=cmi
  --> c : ℝ;  p : c > 0;  C : ∀ (f : X × Space → ℝ), ∫ (z : Z), f (cm z) = c * ∫ (p : X × Space), f p
  have E{F:X×Space→ℝ}(s:ContDiff ℝ (⊤:ℕ∞) F)(k:HasCompactSupport F):particles.energy (fun z=>F (cm z))=c*(96610*(∫ p,er F p)+5/393323*∫ p,ec F p) := by
    simp only [Particles.energy,pw (s.differentiable (by simp))]
    --> ⊢ ∫ (x : Fin 4 → Space), 96610 * er F (cm x) + 5 / 393323 * ec F (cm x) = …
    rw [←(((hi (eri s k).1).cm _).add ((hi (eri s k).2).cm _)).2,←C]
  have lo:∀ a∈particles.energy '' {ψ|particles.IsState ψ},96610*l≤a := by
    rintro _ ⟨ψ,⟨s0,k0,_,n⟩,rfl⟩
    --> ψ : (Fin 4 → Space) → ℝ;  s0 : ContDiff ℝ (↑⊤) ψ;  k0 : HasCompactSupport ψ
    --> left✝ : particles.Allowed ψ;  n : ∫ (x : Fin 4 → Space), ψ x ^ 2 = 1
    --> ⊢ 96610 * l ≤ particles.energy ψ
    obtain ⟨F,s,k,rfl⟩:∃ F:X×Space→ℝ,ContDiff ℝ (⊤:ℕ∞) F∧HasCompactSupport F∧ψ=fun z=>F (cm z):=⟨ψ∘cm.symm,s0.comp cm.symm.contDiff,k0.comp_homeomorph cm.symm.toHomeomorph,by simp⟩
    --> ⊢ 96610 * l ≤ particles.energy fun z => F (cm z)
    rw [C (F ·^2)] at n
    --> n : c * ∫ (p : X × Space), F p ^ 2 = 1
    have I:Integrable fun p=>F p^2 := by simp only [pow_two]; /-> ⊢ Integrable (fun p => F p * F p) volume -/ exact (s.continuous.mul s.continuous).integrable_of_hasCompactSupport k.mul_right
    have J:=(eri s k).1
    --> J : Integrable (er F) volume
    have a:l*∫ p,F p^2≤∫ p,er F p := by
      rw [Measure.volume_eq_prod,integral_prod_symm _ I,integral_prod_symm _ J,←integral_const_mul]
      --> ⊢ ∫ (a : Space), l * ∫ (x : X), F (x, a) ^ 2 ≤ ∫ (y : Space) (x : X), er F (x, y)
      exact integral_mono (I.integral_prod_right.const_mul l) J.integral_prod_right fun R=>L (fun x=>F (x,R)) (nix (s.comp (by fun_prop)) (.intro (k.image continuous_fst) fun x n=>image_eq_zero_of_notMem_tsupport (f:=F) fun m=>n ⟨_,m,rfl⟩))
    have b:0≤∫ p,ec F p:=integral_nonneg fun p=>by unfold ec; /-> p : X × Space  ⊢ 0 p ≤ ∑ k, D (0, ee k) F p ^ 2 -/ positivity
    rw [E s k]; /-> ⊢ 96610 * l ≤ c * ((96610 * ∫ (p : X × Space), er F p) + 5 / 393323 * ∫ (p : X × Space), ec F p) -/ linarith [mul_le_mul_of_nonneg_left a p.le,mul_nonneg p.le b,congrArg (l*·) n]
  suffices ∃ ψ,particles.IsState ψ∧particles.energy ψ<96610*U by
    --> this : ∃ ψ, particles.IsState ψ ∧ particles.energy ψ < 96610 * U
    obtain ⟨ψ,a,b⟩:=this
    --> ψ : (Fin 4 → Space) → ℝ;  a : particles.IsState ψ;  b : particles.energy ψ < 96610 * U
    exact ⟨le_csInf ⟨_,ψ,a,rfl⟩ lo,(csInf_le ⟨_,lo⟩ ⟨ψ,a,rfl⟩).trans_lt b⟩
  have n:=nix s k
  --> n : Ni u
  have S:0<∫ x,u x^2:=(integral_nonneg fun _=>sq_nonneg _).lt_of_ne fun z=>by have:=L u n; rw [←z] at this e; /-> e : ∫ (x : X), en u u x < U * 0;  z : 0 = ∫ (x : X), u x ^ 2;  this : l * 0 ≤ ∫ (x : X), en u u x  ⊢ False -/ linarith
  let b:ContDiffBump (0:Space):=⟨1,2,one_pos,one_lt_two⟩
  have bs:ContDiff ℝ (⊤:ℕ∞) b:=b.contDiff
  have B:0<∫ x,b x^2 := by
    simp only [pow_two]
    --> ⊢ 0 < ∫ (x : Space), ↑b x * ↑b x
    exact (b.continuous.mul b.continuous).integral_pos_of_hasCompactSupport_nonneg_nonzero (x:=0) b.hasCompactSupport.mul_right (fun _=>mul_self_nonneg _) (by simp [b.one_of_mem_closedBall (Metric.mem_closedBall_self b.rIn_pos.le)])
  let K(x):=∑ k,D (ee k) b x^2
  obtain ⟨t,tp,T⟩:=(ContinuousAt.eventually_lt (x₀:=(0:ℝ)) (f:=fun t=>96610*(∫ x,en u u x)*(∫ x,b x^2)+5/393323*t^2*(∫ x,u x^2)*∫ x,K x) (g:=fun _=>96610*U*(∫ x,u x^2)*∫ x,b x^2) (by fun_prop) (by fun_prop) (by nlinarith)).exists_gt
  --> t : ℝ;  tp : 0 < t
  --> T : ((96610 * ∫ (x : X), en u u x) * ∫ (x : Space), ↑b x ^ 2) + (5 / 393323 * t ^ 2 * ∫ (x : X), u x ^ 2) * ∫ (x : Space), K x < (96610 * U * ∫ (x : X), u x ^ 2) * ∫ (x : Space), ↑b x ^ 2
  have P(f:X→ℝ)(g:Space→ℝ)(a:ℝ)(F:X×Space→ℝ)(h:∀ p,F p=a*(f p.1*g (t•p.2))):∫ p,F p=a*((∫ x,f x)*((t^3)⁻¹*∫ x,g x)) := by
    simp only [h]; rw [integral_const_mul,Measure.volume_eq_prod,integral_prod_mul f (fun x=>g (t•x)),Measure.integral_comp_smul]; /-> ⊢ a * ((∫ (x : X), f x ∂volume) * |(t ^ Module.finrank ℝ Space)⁻¹| • ∫ (x : Space), g x ∂volume) = … -/ simp [abs_of_pos tp]
  obtain ⟨a,ap,A⟩:∃ a>0,a^2=(c*(∫ x,u x^2)*(t^3)⁻¹*∫ x,b x^2)⁻¹:=⟨_,sqrt_pos.2 (by positivity),sq_sqrt (by positivity)⟩
  have N:c*(a^2*((∫ x,u x^2)*((t^3)⁻¹*∫ x,b x^2)))=1 := by rw [A]; /-> ⊢ c * (((c * ∫ (x : X), u x ^ 2) * (t ^ 3)⁻¹ * ∫ (x : Space), ↑b x ^ 2)⁻¹ * …) = 1 -/ field_simp
  let F(p:X×Space):=u p.1*(a*b (t•p.2))
  have fs:ContDiff ℝ (⊤:ℕ∞) F:=(s.comp contDiff_fst).mul (contDiff_const.mul (bs.comp (by fun_prop)))
  have fd:=fs.differentiable (by simp)
  --> fd : Differentiable ℝ F
  have fk:HasCompactSupport F:=.intro (IsCompact.prod k (b.hasCompactSupport.comp_smul tp.ne')) fun p n=>by
    --> p : X × Space;  n : p ∉ tsupport u ×ˢ tsupport fun x => ↑b (t • x)  ⊢ F p = 0
    rcases not_and_or.1 n with h|h <;> have:=image_eq_zero_of_notMem_tsupport h <;> simp only [F,this,mul_zero,zero_mul]
  refine ⟨fun z=>F (cm z),⟨fs.comp cm.contDiff,fk.comp_homeomorph cm.toHomeomorph,?_,?_⟩,?_⟩
  --> ⊢ particles.Allowed fun z => F (cm z)
  · intro i j ne q z
    --> i j : Fin 4;  ne : i ≠ j;  q : ![0, 0, 0, 1] i = ![0, 0, 0, 1] j;  z : Fin 4 → Space
    --> ⊢ (fun z => F (cm z)) (z ∘ ⇑(Equiv.swap i j)) = if ![0, 0, 0, 1] i ∈ [0] then (fun z => F (cm z)) z else -(fun z => F (cm z)) z
    obtain ⟨m,h3,r,h⟩:(![0,0,0,1]:Fin 4→ℕ) i∈[0]∧Equiv.swap i j 3=3∧∃ r,∀ k:Fin 3,Equiv.swap i j k.castSucc=(p3 (iv r) k).castSucc := by clear *- ne q; revert i j; /-> ⊢ ∀ (i j : Fin 4), i ≠ j → ![0, 0, 0, 1] i = ![0, 0, 0, 1] j → … -/ decide
    have:cm (z∘Equiv.swap i j)=(px (iv r) (cm z).1,(cm z).2) := by
      have h0:Equiv.swap i j 0=_:=h 0
      --> h0 : (Equiv.swap i j) 0 = (p3 (iv r) 0).castSucc
      have h1:Equiv.swap i j 1=_:=h 1
      --> h1 : (Equiv.swap i j) 1 = (p3 (iv r) 1).castSucc
      have h2:Equiv.swap i j 2=_:=h 2
      --> h2 : (Equiv.swap i j) 2 = (p3 (iv r) 2).castSucc
      simp only [cma,comp,h,h0,h1,h2,h3]; refine Prod.ext rfl ?_
      --> ⊢ (fun i => 9661 • (z (p3 (iv r) i).castSucc - z 3), (9661 / 393323) • (z (p3 (iv r) 0).castSucc + z (p3 (iv r) 1).castSucc + z (p3 (iv r) 2).castSucc) + (364340 / 393323) • z 3).2 = (px (iv r) fun i => 9661 • (z i.castSucc - z 3), (9661 / 393323) • (z 0 + z 1 + z 2) + (364340 / 393323) • z 3).2
      dsimp only; congr 2; /-> ⊢ z (p3 (iv r) 0).castSucc + z (p3 (iv r) 1).castSucc + z (p3 (iv r) 2).castSucc = z 0 + z 1 + z 2 -/ fin_cases r <;> simp [p3,iv] <;> abel
    rw [if_pos m]; /-> ⊢ (fun z => F (cm z)) (z ∘ ⇑(Equiv.swap i j)) = (fun z => F (cm z)) z -/ simp only [this,F,y]
  --> ⊢ ∫ (x : Fin 4 → Space), (fun z => F (cm z)) x ^ 2 = 1
  · rw [C (F ·^2),P (u ·^2) (b ·^2) (a^2) _ fun p=>by simp only [F]; ring]; /-> ⊢ c * (a ^ 2 * ((∫ (x : X), u x ^ 2) * ((t ^ 3)⁻¹ * ∫ (x : Space), ↑b x ^ 2))) = 1 -/ exact N
  --> ⊢ (particles.energy fun z => F (cm z)) < 96610 * U
  rw [E fs fk,P (en u u) (b ·^2) (a^2) (er F),P (u ·^2) K (a^2*t^2) (ec F)]
  --> ⊢ c * (96610 * (a ^ 2 * ((∫ (x : X), en u u x) * ((t ^ 3)⁻¹ * ∫ (x : Space), ↑b x ^ 2))) + 5 / 393323 * (a ^ 2 * t ^ 2 * ((∫ (x : X), u x ^ 2) * ((t ^ 3)⁻¹ * ∫ (x : Space), K x)))) < 96610 * U
  · linarith [mul_lt_mul_of_pos_left T (show 0<c*a^2*(t^3)⁻¹ by positivity),congrArg (U*·) N]
  --> ⊢ ∀ (p : X × Space), ec F p = a ^ 2 * t ^ 2 * (u p.1 ^ 2 * K (t • p.2))
  · intro p
    --> p : X × Space
    have d(v):D (0,v) F p=u p.1*(a*(t*D v b (t•p.2))):=Deq fd (by simpa [F,D,smul_comm t] using ((Dline (bs.differentiable (by simp)) (t•v) (t•p.2)).const_mul a).const_mul (u p.1))
    simp only [ec,d,K,Fin.sum_univ_three]; /-> ⊢ (u p.1 * (a * (t * D (ee 0) (↑b) (t • p.2)))) ^ 2 + (u p.1 * (a * (t * D (ee 1) (↑b) (t • p.2)))) ^ 2 + (u p.1 * (a * (t * D (ee 2) (↑b) (t • p.2)))) ^ 2 = a ^ 2 * t ^ 2 * (u p.1 ^ 2 * (D (ee 0) (↑b) (t • p.2) ^ 2 + D (ee 1) (↑b) (t • p.2) ^ 2 + D (ee 2) (↑b) (t • p.2) ^ 2)) -/ ring
  --> ⊢ ∀ (p : X × Space), er F p = a ^ 2 * (en u u p.1 * ↑b (t • p.2) ^ 2)
  · intro p
    --> p : X × Space
    have d(v x)(r:ℝ):D v (fun x=>u x*r) x=D v u x*r:=Deq (n.df.mul_const r) ((Dline n.df v x).mul_const r)
    simp only [er,F,en,kin,d,Fin.sum_univ_three]; ring
lemma nb (i) (s k:Fin 6) : Numerics.b i s k=pm s (AA i) k := by fin_cases s <;> fin_cases k <;> rfl
lemma nbb (i) (s:Fin 6) : pm s (AA i)=fun k:Fin 6=>Numerics.b i s k := funext fun k=>(nb i s k).symm
lemma ns0 : sm K0=Numerics.s0 := by
  refine Finset.sum_congr rfl fun i _=>Finset.sum_congr rfl fun j _=>congrArg₂ (·*·) (by simp) ?_
  --> i : ℕ;  x✝¹ : i ∈ Finset.range Numerics.n;  j : ℕ;  x✝ : j ∈ Finset.range (i + 1)
  --> ⊢ ∑ s, K0 (pm 0 (AA i)) (pm s (AA j)) = ∑ s ∈ Finset.range 6, Numerics.k0 i j s
  rw [Finset.sum_range]; refine Finset.sum_congr rfl fun s _=>?_
  --> s : Fin 6;  x✝ : s ∈ Finset.univ  ⊢ K0 (pm 0 (AA i)) (pm s (AA j)) = Numerics.k0 i j ↑s
  rw [nbb,nbb]; /-> ⊢ (K0 (fun k => Numerics.b i ↑0 ↑k) fun k => Numerics.b j ↑s ↑k) = Numerics.k0 i j ↑s -/ rfl
lemma ns1 : sm K1=Numerics.s1 := …  -- left out, as it's much like another proof
lemma ns2 : sm K2=Numerics.s2 := …  -- left out, as it's much like another proof

theorem main : Facts → Claim (-124228.9641501044) ∧ ¬Claim (-124228.9632595394) := by
  rintro ⟨p,_,a,b,c,_⟩
  --> left✝ : 96610 * (Numerics.s2 + 9 / 16 * Numerics.s1) / (Numerics.s1 / 2 + 9 / 8 * Numerics.s0) < 96610 * Numerics.s1 / 2 / Numerics.s0
  --> a : Numerics.s1 / 2 < -9 / 8 * Numerics.s0
  --> b : Numerics.s2 + (9 / 8 - -124228.9641501044 / 96610) * (Numerics.s1 / 2) - 9 / 8 * -124228.9641501044 / 96610 * Numerics.s0 ≤ 0
  --> c : Numerics.s1 / 2 < -124228.9632595394 / 96610 * Numerics.s0;  right✝ : True
  have h:=fin (core (l:=-124228.9641501044/96610) (U:=-124228.9632595394/96610) (fun i h s=>by rw [nbb]; exact p i h s s.2) (by norm_num) (by simp only [ns0,ns1,ns2]; linarith) (by simp only [ns0,ns1,ns2]; linarith) (by simp only [ns0,ns1,ns2]; /-> ⊢ Numerics.s1 / 2 < -124228.9632595394 / 96610 * Numerics.s0 -/ linarith))
  --> h : 96610 * (-124228.9641501044 / 96610) ≤ quantity ∧ quantity < 96610 * (-124228.9632595394 / 96610)
  unfold Claim; /-> ⊢ -124228.9641501044 ≤ quantity ∧ ¬-124228.9632595394 ≤ quantity -/ constructor <;> linarith [h.1,h.2]
```
